# C₂²⁺: point density: bounds proved in Lean

## Problem

I want rigorous lower and upper bounds on the electron density at a point in the ground state of C₂²⁺ with its nuclei 2.548 bohr apart. That is the density of the electrons of both spins at the point (0, 0, 0), in bohr⁻³. The Hamiltonian is the nonrelativistic Coulomb one, with fixed point nuclei, whose positions the Lean file below gives in bohr. If the lowest level is degenerate, I want the least value over its real wave functions.

## Result

The exact value is between 0 and 3.31309.

## The claim in Lean 4

```lean
import Mathlib

open MeasureTheory

abbrev Space := EuclideanSpace ℝ (Fin 3)

/-- `N` quantum particles: their masses, their potential energy, and a condition on their wave function. -/
structure Particles (N : ℕ) where
  mass : Fin N → ℝ
  potential : (Fin N → Space) → ℝ
  Allowed : ((Fin N → Space) → ℝ) → Prop

def Particles.IsState {N : ℕ} (S : Particles N) (ψ : (Fin N → Space) → ℝ) : Prop :=
  ContDiff ℝ (⊤ : ℕ∞) ψ ∧ HasCompactSupport ψ ∧ S.Allowed ψ ∧ ∫ x, ψ x ^ 2 = 1

noncomputable def kinetic {N : ℕ} (mass : Fin N → ℝ) (ψ : (Fin N → Space) → ℝ)
    (x : Fin N → Space) : ℝ :=
  ∑ i, ∑ k, fderiv ℝ ψ x (Pi.single i (EuclideanSpace.single k 1)) ^ 2 / (2 * mass i)

noncomputable def Particles.energy {N : ℕ} (S : Particles N) (ψ : (Fin N → Space) → ℝ) : ℝ :=
  ∫ x, (kinetic S.mass ψ x + S.potential x * ψ x ^ 2)

noncomputable def Particles.groundEnergy {N : ℕ} (S : Particles N) : ℝ :=
  sInf (S.energy '' {ψ | S.IsState ψ})

/-- The Pauli principle for electrons, of which the first `up` have spin up and the rest spin down. -/
def Pauli {N : ℕ} (up : ℕ) (ψ : (Fin N → Space) → ℝ) : Prop :=
  ∀ i j : Fin N, i ≠ j → (i.val < up ↔ j.val < up) → ∀ x, ψ (x ∘ Equiv.swap i j) = -ψ x

/-- The Coulomb energy of electrons at `x`, among nuclei given as (charge, position). -/
noncomputable def coulomb {N : ℕ} (nuclei : List (ℝ × Space)) (x : Fin N → Space) : ℝ :=
  ∑ i, ((∑ j ∈ Finset.Iio i, 1 / ‖x i - x j‖) - (nuclei.map fun n => n.1 / ‖x i - n.2‖).sum)

/-- The Coulomb repulsion of the nuclei, with each pair counted once. -/
noncomputable def nuclearRepulsion : List (ℝ × Space) → ℝ
  | [] => 0
  | n :: rest => (rest.map fun m => n.1 * m.1 / ‖n.2 - m.2‖).sum + nuclearRepulsion rest

/-- `N` electrons, `up` of them with spin up, among fixed nuclei. -/
noncomputable def molecule (N up : ℕ) (nuclei : List (ℝ × Space)) : Particles N where
  mass _ := 1
  potential x := coulomb nuclei x + nuclearRepulsion nuclei
  Allowed := Pauli up

/-- The same particles, with a further condition on their wave function. -/
def Particles.restrict {N : ℕ} (S : Particles N) (P : ((Fin N → Space) → ℝ) → Prop) : Particles N :=
  { S with Allowed := fun ψ => S.Allowed ψ ∧ P ψ }

/-- The same particles, with `V` added to their potential energy. -/
def Particles.perturb {N : ℕ} (S : Particles N) (V : (Fin N → Space) → ℝ) : Particles N :=
  { S with potential := fun x => S.potential x + V x }

/-- The energy levels, by the min-max principle. They are counted from 0, with multiplicity. -/
noncomputable def Particles.level {N : ℕ} (S : Particles N) (k : ℕ) : ℝ :=
  sInf {E | ∃ ψ : Fin (k + 1) → (Fin N → Space) → ℝ, ∀ c : Fin (k + 1) → ℝ, ∑ a, c a ^ 2 = 1 →
    S.IsState (∑ a, c a • ψ a) ∧ S.energy (∑ a, c a • ψ a) ≤ E}

noncomputable def mean {N : ℕ} (f ψ : (Fin N → Space) → ℝ) : ℝ :=
  ∫ x, f x * ψ x ^ 2

/-- The value of `A` in the ground state, or its least value if there are several: the lower limit of
`A ψ` as the energy of `ψ` tends to the lowest. -/
noncomputable def Particles.groundValue {N : ℕ} (S : Particles N) (A : ((Fin N → Space) → ℝ) → ℝ) : ℝ :=
  sSup {a | ∃ ε > 0, ∀ ψ, S.IsState ψ → S.energy ψ ≤ S.groundEnergy + ε → a ≤ A ψ}

/-- The ground state's mean of a singular function, given as the limit of `f a` as `a` falls to 0. -/
noncomputable def Particles.singularMean {N : ℕ} (S : Particles N)
    (f : ℝ → (Fin N → Space) → ℝ) : ℝ :=
  Filter.liminf (fun a => S.groundValue (mean (f a))) (nhdsWithin 0 (Set.Ioi 0))

/-- As `a` falls to 0, `spike a ‖y‖` tends to Dirac's delta function in three dimensions. -/
noncomputable def spike (a r : ℝ) : ℝ :=
  3 * a ^ 2 / (4 * Real.pi * Real.sqrt (r ^ 2 + a ^ 2) ^ 5)

noncomputable def nuclei : List (ℝ × Space) :=
  [(6, !₂[0, 0, -1.274]), (6, !₂[0, 0, 1.274])]

noncomputable def quantity : ℝ :=
  (molecule 10 5 nuclei).singularMean fun a x => ∑ i, spike a ‖x i - !₂[0, 0, 0]‖

def Claim (bound : ℝ) : Prop :=
  bound ≤ quantity
```

## Numerical facts

These assertions were checked in ball arithmetic. The proof assumes them, as the proposition `Facts` about exact real numbers, with their definitions in the namespace `Numerics`. A body of `...` stands for an array in the certificate.

```python
bits = 64

# ---- Trial determinant (unrestricted Hartree-Fock, floating Gaussians) ----
def nb() -> Nat: ...
def bv(p: Nat) -> Real: ...
def bc(p: Nat, k: Nat) -> Real: ...
def raw(a: Nat, p: Nat) -> Real: ...
assert all(0 < bv(p) for p in range(nb()))
def kb(v: Real, w: Real) -> Real:
    return 2 / sqrt(pi) / sqrt(v) * boys(0, w / v)
def dd(p: Nat, q: Nat) -> Real:
    return sum((bc(p, k) - bc(q, k)) ** 2 for k in range(3))
@table(nb(), nb())
def ov(p: Nat, q: Nat) -> Real:
    return exp(-dd(p, q) / (bv(p) + bv(q))) / sqrt(pi * (bv(p) + bv(q))) ** 3
@table(nb(), nb())
def pv(p: Nat, q: Nat) -> Real:
    return bv(p) * bv(q) / (bv(p) + bv(q))
@table(nb(), nb(), 3)
def pc(p: Nat, q: Nat, k: Nat) -> Real:
    return (bv(q) * bc(p, k) + bv(p) * bc(q, k)) / (bv(p) + bv(q))
def att(p: Nat, q: Nat, z: Real) -> Real:
    return ov(p, q) * kb(pv(p, q), pc(p, q, 0) ** 2 + pc(p, q, 1) ** 2 + (pc(p, q, 2) - z) ** 2)
def kin(p: Nat, q: Nat) -> Real:
    return ov(p, q) * (6 / (bv(p) + bv(q)) - 4 * dd(p, q) / (bv(p) + bv(q)) ** 2)
@table(nb(), nb(), nb(), nb())
def eri(p: Nat, q: Nat, r: Nat, s: Nat) -> Real:
    return ov(p, q) * ov(r, s) * kb(pv(p, q) + pv(r, s), sum((pc(p, q, k) - pc(r, s, k)) ** 2 for k in range(3)))
@table(10, nb())
def gsc(a: Nat, r: Nat) -> Real:
    return raw(a, r) - sum((sum(raw(a, p) * sum(gsc(b, q) * ov(p, q) for q in range(nb())) for p in range(nb())) / sum(gsc(b, p) * sum(gsc(b, q) * ov(p, q) for q in range(nb())) for p in range(nb())) if a // 5 == b // 5 else 0) * gsc(b, r) for b in range(a))
assert all(0 < sum(gsc(a, p) * sum(gsc(a, q) * ov(p, q) for q in range(nb())) for p in range(nb())) for a in range(10))
@table(10, nb())
def co(a: Nat, r: Nat) -> Real:
    return gsc(a, r) / sqrt(sum(gsc(a, p) * sum(gsc(a, q) * ov(p, q) for q in range(nb())) for p in range(nb())))
def mo(a: Nat, b: Nat, c: Nat, e: Nat) -> Real:
    return sum(co(a, p) * sum(co(b, q) * sum(co(c, r) * sum(co(e, s) * eri(p, q, r, s) for s in range(nb())) for r in range(nb())) for q in range(nb())) for p in range(nb()))
def mkin(a: Nat, b: Nat) -> Real:
    return sum(co(a, p) * sum(co(b, q) * kin(p, q) for q in range(nb())) for p in range(nb()))
def matt(a: Nat, b: Nat) -> Real:
    return sum(co(a, p) * sum(co(b, q) * (-6 * (att(p, q, -1.274) + att(p, q, 1.274))) for q in range(nb())) for p in range(nb()))
def Eup() -> Real: ...
assert show(sum(mkin(a, a) for a in range(10)) / 2 + sum(matt(a, a) for a in range(10)) + sum(mo(a, a, b, b) - (mo(a, b, b, a) if a // 5 == b // 5 else 0) for a in range(10) for b in range(10)) / 2) <= Eup()

# ---- Radial multiplier. Shell k is rk(k) <= r < rk(k+1); shell nr is unbounded ----
def nr() -> Nat: ...
def rk(k: Nat) -> Real: ...
def nf() -> Nat: ...
def fc(j: Nat) -> Real: ...
def fB(j: Nat) -> Real: ...
def f0() -> Real: ...
assert rk(0) == 0 and all(0 < rk(k + 1) for k in range(nr())) and all(0 < fB(j) for j in range(nf()))
def pw(n: Nat, x: Real) -> Real:
    return sqrt(x) / x ** n
def mid(n: Nat, e: Nat, k: Nat) -> Real:
    return sum(fc(j) * fB(j) ** e * pw(n, rk(k) ** 2 + fB(j)) for j in range(nf())) if k < nr() else 0
def slp(n: Nat, e: Nat, k: Nat) -> Real:
    return sum(fc(j) * fB(j) ** e * ((1 / 2 - n) * pw(n + 1, rk(k) ** 2 + fB(j))) for j in range(nf())) * (rk(k + 1) ** 2 - rk(k) ** 2) if k < nr() else 0
def err(n: Nat, e: Nat, k: Nat) -> Real:
    return sum(abs(fc(j) * fB(j) ** e) * (abs(1 / 2 - n) * (pw(n + 1, rk(k) ** 2 + fB(j)) - pw(n + 1, rk(k + 1) ** 2 + fB(j))) * (rk(k + 1) ** 2 - rk(k) ** 2) if k < nr() else pw(n, rk(k) ** 2 + fB(j))) for j in range(nf()))
def slo(n: Nat, e: Nat, k: Nat) -> Real:
    return mid(n, e, k) + min(0, slp(n, e, k)) - err(n, e, k)
def shi(n: Nat, e: Nat, k: Nat) -> Real:
    return mid(n, e, k) + max(0, slp(n, e, k)) + err(n, e, k)
def rb(k: Nat) -> Real:
    return sqrt(rk(k) ** 2 + 0.0004)
def ra(k: Nat) -> Real:
    return sqrt(rk(k) ** 2 + 0.00000000000001)
# Problem c = 0 has ten electrons, and problem c = 1 the nine that remain when one is fixed.
def lam(c: Nat) -> Real: ...
def mu(c: Nat) -> Real: ...
def gg(c: Nat, k: Nat) -> Real: ...
def sm(c: Nat, k: Nat) -> Real: ...
def pp(k: Nat) -> Real: ...
def al(k: Nat) -> Real: ...
def bb(k: Nat) -> Real: ...
def WW() -> Real: ...
@table(2, nr() + 1)
def flo(c: Nat, k: Nat) -> Real:
    return ((0.0004 - 0.00000000000001) / (ra(k + 1) + rb(k + 1)) * (19 + 1 / (ra(k + 1) * rb(k + 1))) if k < nr() else 0) + slo(1, 0, k) + f0() if c == 0 else 0
@table(2, nr() + 1)
def fhi(c: Nat, k: Nat) -> Real:
    return (flo(0, 0) if k == 0 else 0.0004 / (rk(k) + rb(k)) * (19 + 1 / (rk(k) * rb(k))) + shi(1, 0, k) + f0()) if c == 0 else 0
@table(2, nr() + 1)
def ylo(c: Nat, k: Nat) -> Real:
    return (0.75 * slo(3, 1, k) - 9.5 * (shi(1, 0, k) + f0()) - 0.0003 * pw(3, rk(k) ** 2 + 0.0004) - 0.0019 * pw(2, rk(k) ** 2 + 0.0004) - 180.5 * (0.0004 / (rk(k) + rb(k))) + WW() * al(k) + 9 * pp(k) if c == 0 else bb(k)) - mu(c)
assert all(0 < lam(c) and all(0 <= flo(c, k) and 0 <= gg(c, k) and 0 < sm(c, k) for k in range(nr() + 1)) for c in range(2))
assert all(0 <= al(k) and lam(1) * al(k) <= flo(0, k) and gg(1, k) ** 2 <= lam(1) for k in range(nr() + 1))
cpi = 2 / sqrt(pi)
def touch(G: Real, P: Real, lo: Real, hi: Real) -> Real:
    return min(hi, max(lo, sqrt(log(max(1.000001, G * cpi / max(-P, 0.000000000001))))))
def pairfin(A: Real, G: Real, P: Real, S: Real, lo: Real, hi: Real) -> Real:
    z = abs(touch(G, P * S, lo / S, hi / S))
    e = erf(z)
    s = cpi * exp(-z ** 2)
    return A - max(G * (e + s * (lo / S - z)) + P * lo, G * (e + s * (hi / S - z)) + P * hi)
def PP(k: Nat, l: Nat) -> Real:
    return pp(k) + pp(l) + al(k) * bb(l) + al(l) * bb(k)
assert gg(0, nr()) == 0 and all(PP(nr(), l) <= 0 for l in range(nr() + 1))

# ---- One-electron bounds, by finite volumes in prolate spheroidal coordinates ----
def n1() -> Nat: ...
def n2() -> Nat: ...
def nR() -> Nat: ...
def nM(c: Nat) -> Nat: ...
def nq() -> Nat: ...
def chg(c: Nat, k: Nat) -> Real: ...
def sz(c: Nat, k: Nat) -> Real: ...
def sw(c: Nat, k: Nat) -> Real: ...
def GX(c: Nat, i: Nat) -> Real: ...
def GY(c: Nat, j: Nat) -> Real: ...
def px(c: Nat, i: Nat, j: Nat) -> Real: ...
def py(c: Nat, i: Nat, j: Nat) -> Real: ...
# 0-2 potential, 3 e, 4 c, 5-7 and 8-10 directions, 11 angular, 12-14 norm, 15 smearing, 16 positive vector
def cd(c: Nat, i: Nat, j: Nat, e: Nat) -> Real: ...
def chi(c: Nat, k: Nat, i: Nat, j: Nat) -> Real: ...
def Pd(c: Nat, i: Nat, a: Nat) -> Real: ...
def Po(c: Nat, i: Nat, a: Nat) -> Real: ...
def Pe(c: Nat, i: Nat, a: Nat, b: Nat) -> Real: ...
def ke(v: Real, r: Real) -> Real:
    return erf(r / sqrt(v)) / r
def search(n: Nat, k: Nat, w: Real) -> Nat:
    return k if n == 0 else search(n - 1, k + 2 ** (n - 1) if k + 2 ** (n - 1) <= nr() and rk(k + 2 ** (n - 1)) ** 2 < w else k, w)
def guess(c: Nat, k0: Nat, k1: Nat) -> Real:
    return lam(c) + flo(c, k0) - sum(max(0, flo(c, k0 + k) - flo(c, k0 + k + 1)) for k in range(k1 - k0)) - 0.000000001
def afflo(q0: Real, q1: Real, q2: Real, t0: Real, t1: Real, s0: Real, s1: Real) -> Real:
    return q0 + min(q1 * (t0 - 0.5), q1 * (t1 - 0.5)) + min(q2 * (s0 - 0.5), q2 * (s1 - 0.5))
def dirok(pL: Real, pR: Real, u0: Real, u1: Real, ka: Real, cc: Real, l0: Real, l1: Real, t0: Real, t1: Real, s0: Real, s1: Real) -> Nat:
    ta = u0 + min(u1 * (s0 - 0.5), u1 * (s1 - 0.5))
    e0 = (1 - ka) * ta * l0 - pL
    e1 = (1 - ka) * ta * l1 - pR
    return 1 if 0 < ta and 0 <= ka and ka <= 1 and 0 <= l0 and 0 <= l1 and cc / 2 <= ka * (l0 + l1 + 2 * min(l0, l1)) and 0 <= e0 * (1 - t0) + e1 * t0 and 0 <= e0 * (1 - t1) + e1 * t1 else 0
def radok(c: Nat, w0: Real, w1: Real, k0: Nat, k1: Nat, m: Real, v: Real, J0: Real, J1: Real, Z: Real, ph: Real, q: Real) -> Nat:
    se = cpi / sqrt(v + v) / 2
    def one(k: Nat) -> Real:
        y = ylo(c, k) + gg(c, k) * (ph - gg(c, k) * se)
        return min(y * J0, y * J1) + min(Z * flo(c, k), Z * fhi(c, k))
    return 1 if k0 <= nr() and (0 <= Z if k0 == 0 else rk(k0) ** 2 <= w0) and (nr() <= k1 or w1 < rk(k1 + 1) ** 2) and all(m <= lam(c) + flo(c, k0 + k) and sm(c, k0 + k) <= v and q <= one(k0 + k) for k in range(k1 + 1 - k0)) else 0
assert all(rk(k) <= rk(k + 1) for k in range(nr()))
def dist2(x: Real, y: Real, z: Real) -> Real:
    return 1.623076 * (x * x + y * y - 1) + z * (z - 2.548 * x * y)
def far(x0: Real, x1: Real, y0: Real, y1: Real, z: Real) -> Real:
    return sqrt(max(max(dist2(x0, y0, z), dist2(x0, y1, z)), max(dist2(x1, y0, z), dist2(x1, y1, z)))) + 0.000000001
def subok(c: Nat, i: Nat, j: Nat, t0: Real, t1: Real, s0: Real, s1: Real) -> Nat:
    hx = GX(c, i + 1) - GX(c, i)
    hy = GY(c, j + 1) - GY(c, j)
    vol = 2 * pi * 1.274 * hx * hy
    x0 = GX(c, i) + hx * t0
    x1 = GX(c, i) + hx * t1
    y0 = GY(c, j) + hy * s0
    y1 = GY(c, j) + hy * s1
    e0 = max(0, max(y0, -y1)) ** 2
    e1 = max(-y0, y1) ** 2
    J0 = 1.623076 * (x0 ** 2 - e1)
    J1 = 1.623076 * (x1 ** 2 - e0)
    w0 = 1.623076 * (x0 ** 2 + e0 - 1)
    w1 = 1.623076 * (x1 ** 2 + e1 - 1)
    k0 = search(15, 0, w0)
    k1 = search(15, 0, w1)
    m = guess(c, k0, k1)
    ph = sum(chg(c, k) * ke(cd(c, i, j, 15) + sw(c, k), far(x0, x1, y0, y1, sz(c, k))) for k in range(nq()))
    nn = afflo(cd(c, i, j, 12), cd(c, i, j, 13), cd(c, i, j, 14), t0, t1, s0, s1)
    mx = vol * m / 2 / hx ** 2
    my = vol * m / 2 / hy ** 2
    return 1 if (0 <= m
        and radok(c, w0, w1, k0, k1, m, cd(c, i, j, 15), J0, J1, 9.5 * J0 - 15.288 * x1, ph, -afflo(-cd(c, i, j, 0), -cd(c, i, j, 1), -cd(c, i, j, 2), t0, t1, s0, s1) / vol + lam(c) * 15.288 * x1) == 1
        and dirok(px(c, i, j), px(c, i + 1, j), cd(c, i, j, 5), cd(c, i, j, 6), cd(c, i, j, 7), cd(c, i, j, 4), mx * (GX(c, i) ** 2 - 1), mx * (GX(c, i) ** 2 - 1 + 2 * GX(c, i) * hx), t0, t1, s0, s1) == 1
        and dirok(py(c, i, j), py(c, i, j + 1), cd(c, i, j, 8), cd(c, i, j, 9), cd(c, i, j, 10), cd(c, i, j, 4), my * (1 - GY(c, j) ** 2), my * (1 - GY(c, j + 1) ** 2), s0, s1, t0, t1) == 1
        and cd(c, i, j, 11) <= vol * m / 2 * (1 / (x1 ** 2 - 1) + 1 / (1 - e0))
        and 0 <= nn and sum(chi(c, k, i, j) ** 2 for k in range(nR())) <= vol * J0 * nn) else 0
def osc(c: Nat, i: Nat, j: Nat) -> Real:
    return (abs(cd(c, i, j, 1)) + abs(cd(c, i, j, 2))) / 2
assert all(0 < nM(c) and all(0 <= chg(c, k) and 0 < sw(c, k) for k in range(nq())) for c in range(2))
assert all(GX(c, 0) == 1 and GY(c, 0) == -1 and GY(c, n2()) == 1 and all(GX(c, i) < GX(c, i + 1) for i in range(n1())) and all(GY(c, j) < GY(c, j + 1) for j in range(n2())) for c in range(2))
assert all(all(px(c, 0, j) == 0 and px(c, n1(), j) == 0 for j in range(n2())) and all(py(c, i, 0) == 0 and py(c, i, n2()) == 0 for i in range(n1())) for c in range(2))
assert all(0 <= px(c, i, j) and 0 <= px(c, i + 1, j) and 0 <= py(c, i, j) and 0 <= py(c, i, j + 1) and 0 < cd(c, i, j, 3) and 0 < cd(c, i, j, 4) and osc(c, i, j) ** 2 <= cd(c, i, j, 3) * (cd(c, i, j, 0) - osc(c, i, j) + cd(c, i, j, 4)) and 0 <= cd(c, i, j, 11) for c in range(2) for i in range(n1()) for j in range(n2()))
def rout(c: Nat) -> Real:
    return 1.274 * (GX(c, n1()) - 1)
assert 0 < nr() and all(rk(nr()) <= rout(c) and gg(c, nr()) == 0 and (lam(c) + fhi(c, nr())) * (12 / rout(c)) <= ylo(c, nr()) for c in range(2))
@table(2, n1() + 1, n2())
def wx(c: Nat, i: Nat, j: Nat) -> Real:
    return 2 * px(c, i, j) / (cd(c, i, j, 5) + cd(c, i - 1, j, 5))
@table(2, n1(), n2() + 1)
def wy(c: Nat, i: Nat, j: Nat) -> Real:
    return 2 * py(c, i, j) / (cd(c, i, j, 8) + cd(c, i, j - 1, 8))
assert all(0 < cd(c, i, j, 16) and 0 <= wx(c, i, j) and 0 <= wy(c, i, j) and 0 <= cd(c, i, j, 0) - cd(c, i, j, 3) + cd(c, i, j, 11)
    + (wx(c, i, j) * (1 - cd(c, i - 1, j, 16) / cd(c, i, j, 16)) + wx(c, i + 1, j) * (1 - cd(c, i + 1, j, 16) / cd(c, i, j, 16)))
    + (wy(c, i, j) * (1 - cd(c, i, j - 1, 16) / cd(c, i, j, 16)) + wy(c, i, j + 1) * (1 - cd(c, i, j + 1, 16) / cd(c, i, j, 16)))
    for c in range(2) for i in range(n1()) for j in range(n2()))
NS = n2() + nR()
def Pm(c: Nat, i: Nat, a: Nat, b: Nat) -> Real:
    return Pd(c, i, a) if a == b else (Po(c, i, a * (a - 1) // 2 + b) + (Pe(c, i, a, a - b - 1) if a - b <= 2 else 0) if b < a else 0)
def link(c: Nat, i: Nat, k: Nat, a: Nat) -> Real:
    return (chi(c, k, i, a) if a < n2() else 0) + (real(1) if a == NS + (n2() + k) else 0) - (real(1) if a == n2() + k else 0)
def stage(c: Nat, i: Nat, a: Nat, b: Nat) -> Real:
    return (((sum((wx(c, i, j) if a == j else 0) + (wx(c, i, j) if a == NS + j else 0) for j in range(n2())) if b == a else 0) + ((-2 * wx(c, i, a) if a < n2() else 0) if b == NS + a else 0))
        + ((sum((wy(c, i, j) if a == j else 0) + (wy(c, i, j) if a == j - 1 else 0) for j in range(n2())) if b == a else 0) + ((-2 * wy(c, i, a) if a < n2() else 0) if b == a - 1 else 0))
        + ((cd(c, i, a, 0) - cd(c, i, a, 3) if a < n2() else 0) if b == a else 0)
        + sum(10000000 * link(c, i, k, a) * link(c, i, k, b) for k in range(nR()))
        + ((Pm(c, i + 1, a, b) if b < NS else 0) if a < NS else (0 if b < NS else -Pm(c, i, a - NS, b - NS))))
def cst(c: Nat) -> Real:
    return sum(chg(c, k) * chg(c, l) * kb(sw(c, k) + sw(c, l), (sz(c, k) - sz(c, l)) ** 2) for k in range(nq()) for l in range(nq())) / 2 + 2 * sum(cd(c, i, j, 12) for i in range(n1()) for j in range(n2()))
assert WW() <= show(9 * mu(1) - cst(1) - lam(1) * Eup())
assert show((lam(0) * Eup() + cst(0) - 10 * mu(0)) / pi) < 3.31309
assert all(psd(NS, lambda a, b: ((real(0) if a < n2() else 1) if b == a else 0) + -Pm(c, n1(), a, b)) and all(psd(NS + NS, lambda a, b: stage(c, i, a, b)) for i in range(n1())) for c in range(2))
assert all(subok(c, i, j, a / nM(c), (real(a) + 1) / nM(c), b / nM(c), (real(b) + 1) / nM(c)) == 1 for c in range(2) for i in range(n1()) for j in range(n2()) for a in range(nM(c)) for b in range(nM(c)))
assert all(0 <= pairfin(lam(0) + flo(0, k) + flo(0, l), gg(0, k) * gg(0, l), PP(k, l), sqrt(sm(0, k) + sm(0, l)), max(0, rk(k) - rk(l + 1)), rk(k + 1) + rk(l + 1)) for k in range(nr()) for l in range(k + 1))
```

The certificate's arrays, by value or by size: nb = 53; bv: 53; bc: 53 × 3; raw: 10 × 53; Eup = -88.35830848970366; GX: 2 × 151; GY: 2 × 129; px: 2 × 151 × 128; py: 2 × 150 × 129; cd: 2 × 151 × 129 × 17; chi: 2 × 5 × 150 × 128; Pd: 2 × 151 × 133; Po: 2 × 151 × 8778; Pe: 2 × 151 × 133 × 2; chg: 2 × 12; sz: 2 × 12; sw: 2 × 12; mu = [-0.018, -0.011]; nr = 10693; rk: 10694; nf = 10; fc: 10; fB = [0.0004, 0.0064, 0.0256, 0.09, 0.25, 0.5625, 1.1025, 2.1025, 4.0, 9.0]; f0 = 0.0003130922537402226; lam = [0.31235097988440547, 0.2]; gg: 2 × 10694; sm: 2 × 10694; pp: 10694; al: 10694; bb: 10694; WW = 5.129565175940669; n1 = 150; n2 = 128; nR = 5; nM = [19, 16]; nq = 12.

The calls to `show` printed:

```text
[-88.35850848970295134954256 +/- 4.40e-5]
[5.129565185939942240610223 +/- 5.70e-17]
[3.312396018368295271157298 +/- 4.38e-17]
```

## Proof

Comments that start with `-->` or `/->` are Lean's own output: what is new in the first goal and its hypotheses before the next tactic, apart from very long entries. In them, … is a subterm that hasn't changed since that goal or hypothesis was last shown.

```lean
noncomputable section
open MeasureTheory Set Real
structure HI {α} [MeasureSpace α] (f : α → ℝ) (v : ℝ) : Prop where
  i : Integrable f
  e : ∫ x, f x = v
section
variable {α β : Type} [MeasureSpace α] [MeasureSpace β] {f g : α → ℝ} {a b : ℝ}
lemma HI.of (h : Integrable f) : HI f (∫ x, f x) := ⟨h,rfl⟩
lemma HI.add (h : HI f a) (k : HI g b) : HI (fun x => f x+g x) (a+b) := ⟨h.i.add k.i, by rw [integral_add h.i k.i,h.e,k.e]⟩
lemma HI.sub (h : HI f a) (k : HI g b) : HI (fun x => f x-g x) (a-b) := ⟨h.i.sub k.i, by rw [integral_sub h.i k.i,h.e,k.e]⟩
lemma HI.mul (h : HI f a) (c : ℝ) : HI (fun x => c*f x) (c*a) := ⟨h.i.const_mul c, by rw [integral_const_mul,h.e]⟩
lemma HI.sum {ι} (s : Finset ι) {f : ι → α → ℝ} {a : ι → ℝ} (h : ∀ i∈s, HI (f i) (a i)) : HI (fun x => ∑ i∈s, f i x) (∑ i∈s, a i) := …  -- left out, as it's much like another proof
lemma HI.cg (h : HI f a) (e : ∀ x, g x = f x) (k : b = a) : HI g b := by rwa [funext e,k]
lemma HI.le (h : HI f a) (k : HI g b) (e : ∀ x, f x ≤ g x) : a ≤ b := by rw [←h.e,←k.e]; exact integral_mono h.i k.i e
lemma HI.nn (h : HI f a) (e : ∀ x, 0 ≤ f x) : 0 ≤ a := by rw [←h.e]; exact integral_nonneg e
lemma HI.prod [SFinite (volume : Measure α)] [SFinite (volume : Measure β)] {g : β → ℝ} (h : HI f a) (k : HI g b) : HI (fun p : α×β => f p.1*g p.2) (a*b) :=
  ⟨h.i.mul_prod k.i, by rw [←h.e,←k.e]; exact integral_prod_mul f g⟩
lemma HI.mp (h : HI f a) {e : β → α} (k : MeasurePreserving e) : HI (fun x => f (e x)) a :=
  ⟨k.integrable_comp_of_integrable h.i, by rw [←integral_map k.aemeasurable (by rw [k.map_eq]; exact h.i.1),k.map_eq,h.e]⟩
lemma HI.pi [SigmaFinite (volume : Measure α)] {n} {f : Fin n → α → ℝ} {a : Fin n → ℝ} (h : ∀ i, HI (f i) (a i)) : HI (fun x : Fin n → α => ∏ i, f i (x i)) (∏ i, a i) := …  -- left out, as it's much like another proof
end
lemma tonelli {α β} [MeasurableSpace α] [MeasurableSpace β] {μ : Measure α} {ν : Measure β} [SFinite μ] [SFinite ν] {F : α×β → ℝ} {g : α → ℝ} (m : Measurable F) (hg : Integrable g μ)
    (h : ∀ᵐ x ∂μ, (∀ y, 0 ≤ F (x,y)) ∧ Integrable (fun y => F (x,y)) ν ∧ ∫ y, F (x,y) ∂ν = g x) : Integrable F (μ.prod ν) ∧ ∫ p, F p ∂μ.prod ν = ∫ x, g x ∂μ := by
  have : Integrable F (μ.prod ν) := (integrable_prod_iff m.aestronglyMeasurable).2 ⟨h.mono fun x h => h.2.1, hg.congr (h.mono fun x h => by simp only [norm_of_nonneg (h.1 _),h.2.2])⟩
  exact ⟨this, by rw [integral_prod _ this]; /-> ⊢ ∫ (x : α), ∫ (y : β), F (x, y) ∂ν ∂μ = ∫ (x : α), g x ∂μ -/ exact integral_congr_ae (h.mono fun x h => h.2.2)⟩
lemma nsq (x : Space) : ‖x‖^2 = x 0^2+x 1^2+x 2^2 := by simp [EuclideanSpace.norm_sq_eq,Fin.sum_univ_three]
def Nr (v r : ℝ) := exp (-r^2/v)/√(π*v)^3
def NG (v : ℝ) (c x : Space) := Nr v ‖x-c‖
lemma Nr_nn (v r) : 0 ≤ Nr v r := by unfold Nr; positivity
lemma NG_int {v} (h : 0 < v) (c) : HI (NG v c) 1 := by
  have : ∫ x, NG v c x = 1 := by
    unfold NG; rw [integral_sub_right_eq_self (fun x : Space => Nr v ‖x‖)]; unfold Nr
    --> ⊢ ∫ (x : Space), rexp (-‖x‖ ^ 2 / v) / √(π * v) ^ 3 ∂volume = 1
    have := GaussianFourier.integral_rexp_neg_mul_sq_norm (V:=Space) (inv_pos.2 h)
    --> this : ∫ (v_1 : Space), rexp (-v⁻¹ * ‖v_1‖ ^ 2) = (π / v⁻¹) ^ (↑(Module.finrank ℝ Space) / 2)
    simp_rw [show ∀ r : ℝ, -r/v = -v⁻¹*r by intro r; /-> r : ℝ -/ ring]
    --> ⊢ ∫ (x : Space), rexp (-v⁻¹ * ‖x‖ ^ 2) / √(π * v) ^ 3 ∂volume = 1
    rw [integral_div,this,div_eq_one_iff_eq (by positivity),sqrt_eq_rpow,←rpow_natCast,←rpow_mul (by positivity)]; /-> ⊢ (π / v⁻¹) ^ (↑(Module.finrank ℝ Space) / 2) = (π * v) ^ (1 / 2 * ↑3) -/ norm_num
  exact ⟨integrable_of_integral_eq_one this,this⟩
def ctr (v w : ℝ) (c d : Space) : Space := WithLp.toLp 2 fun k => (w*c k+v*d k)/(v+w)
lemma NG_mul {v w} (h : 0 < v) (k : 0 < w) (c d x) : NG v c x*NG w d x = Nr (v+w) ‖c-d‖*NG (v*w/(v+w)) (ctr v w c d) x := by
  unfold NG Nr
  --> ⊢ rexp (-‖x - c‖ ^ 2 / v) / √(π * v) ^ 3 * (rexp (-‖x - d‖ ^ 2 / w) / √(π * w) ^ 3) = rexp (-‖c - d‖ ^ 2 / (v + w)) / √(π * (v + w)) ^ 3 * (rexp (-‖x - ctr v w c d‖ ^ 2 / (v * w / (v + w))) / √(π * (v * w / (v + w))) ^ 3)
  rw [div_mul_div_comm,div_mul_div_comm,←exp_add,←exp_add,←mul_pow,←mul_pow,←sqrt_mul (by positivity),←sqrt_mul (by positivity)]
  --> ⊢ rexp (-‖x - c‖ ^ 2 / v + -‖x - d‖ ^ 2 / w) / √(π * v * (π * w)) ^ 3 = rexp (-‖c - d‖ ^ 2 / (v + w) + -‖x - ctr v w c d‖ ^ 2 / (v * w / (v + w))) / √(π * (v + w) * (π * (v * w / (v + w)))) ^ 3
  congr 2
  --> ⊢ -‖x - c‖ ^ 2 / v + -‖x - d‖ ^ 2 / w = -‖c - d‖ ^ 2 / (v + w) + -‖x - ctr v w c d‖ ^ 2 / (v * w / (v + w))
  · simp only [nsq,ctr,PiLp.sub_apply]; field_simp; ring
  --> ⊢ √(π * v * (π * w)) = √(π * (v + w) * (π * (v * w / (v + w))))
  · congr 1; /-> ⊢ π * v * (π * w) = π * (v + w) * (π * (v * w / (v + w))) -/ field_simp
lemma NG_ov {v w} (h : 0 < v) (k : 0 < w) (c d) : HI (fun x => NG v c x*NG w d x) (Nr (v+w) ‖c-d‖) :=
  ((NG_int (by positivity) _).mul _).cg (NG_mul h k c d) (by simp)
def Kr (v r : ℝ) := π * ∫ t in Ioi 0, Nr (v+t) r
lemma Kr_nn (v r) : 0 ≤ Kr v r := mul_nonneg pi_pos.le (integral_nonneg fun _ => Nr_nn _ _)
lemma Kr_sub {v : ℝ} (h : 0≤v) (r) : Kr v r = 2/√π*∫ t in {t : ℝ | 0 < t ∧ v*t^2<1}, exp (-r^2*t^2) := by
  have ms : MeasurableSet {t : ℝ | 0 < t ∧ v*t^2<1} := by measurability
  have e : Ioi 0 = (fun t : ℝ => (t^2)⁻¹-v) '' {t : ℝ | 0 < t ∧ v*t^2<1} := by
    ext y; constructor
    --> y : ℝ  ⊢ y ∈ Ioi 0 → y ∈ (fun t => (t ^ 2)⁻¹ - v) '' {t | 0 < t ∧ v * t ^ 2 < 1}
    · intro (hy : 0 < y)
      --> hy : 0 < y
      have : 0 < v+y := by linarith
      refine ⟨(√(v+y))⁻¹,⟨by positivity,?_⟩,by simp [sq_sqrt this.le]⟩
      --> ⊢ v * (√(v + y))⁻¹ ^ 2 < 1
      rw [inv_pow,sq_sqrt this.le,mul_inv_lt_iff₀ this]; /-> ⊢ v < 1 * (v + y) -/ linarith
    --> y : ℝ  ⊢ y ∈ (fun t => (t ^ 2)⁻¹ - v) '' {t | 0 < t ∧ v * t ^ 2 < 1} → y ∈ Ioi 0
    · rintro ⟨t,⟨a,b⟩,rfl⟩
      --> t : ℝ;  a : 0 < t;  b : v * t ^ 2 < 1  ⊢ (fun t => (t ^ 2)⁻¹ - v) t ∈ Ioi 0
      simp only [mem_Ioi,sub_pos]; /-> ⊢ v < (t ^ 2)⁻¹ -/ rwa [←one_div,lt_div_iff₀ (by positivity)]
  rw [Kr,e,integral_image_eq_integral_abs_deriv_smul ms (f':=fun t => -(2/t^3)),←integral_const_mul,←integral_const_mul]
  --> ⊢ ∫ (a : ℝ) in {t | 0 < t ∧ v * t ^ 2 < 1}, π * |(-(2 / a ^ 3))| • Nr (v + ((a ^ 2)⁻¹ - v)) r = ∫ (a : ℝ) in {t | 0 < t ∧ v * t ^ 2 < 1}, 2 / √π * rexp (-r ^ 2 * a ^ 2)
  · refine setIntegral_congr_fun ms fun t ⟨a,b⟩ => ?_
    --> t : ℝ;  x✝ : t ∈ {t | 0 < t ∧ v * t ^ 2 < 1};  a : 0 < t;  b : v * t ^ 2 < 1
    --> ⊢ π * |(-(2 / t ^ 3))| • Nr (v + ((t ^ 2)⁻¹ - v)) r = 2 / √π * rexp (-r ^ 2 * t ^ 2)
    simp only [Nr,add_sub_cancel,abs_neg,smul_eq_mul,div_inv_eq_mul]
    --> ⊢ π * (|2 / t ^ 3| * (rexp (-r ^ 2 * t ^ 2) / √(π * (t ^ 2)⁻¹) ^ 3)) = 2 / √π * rexp (-r ^ 2 * t ^ 2)
    rw [abs_of_pos (by positivity),sqrt_mul pi_pos.le,sqrt_inv,sqrt_sq a.le]; field_simp; /-> ⊢ π = √π ^ 2 -/ rw [sq_sqrt pi_pos.le]
  --> ⊢ ∀ x ∈ {t | 0 < t ∧ v * t ^ 2 < 1}, HasDerivWithinAt (fun t => (t ^ 2)⁻¹ - v) (-(2 / x ^ 3)) {t | 0 < t ∧ v * t ^ 2 < 1} x
  · intro t ⟨a,b⟩
    --> t : ℝ;  a : 0 < t;  b : v * t ^ 2 < 1
    --> ⊢ HasDerivWithinAt (fun t => (t ^ 2)⁻¹ - v) (-(2 / t ^ 3)) {t | 0 < t ∧ v * t ^ 2 < 1} t
    refine ((((hasDerivAt_pow 2 t).inv (by positivity)).sub_const v).congr_deriv ?_).hasDerivWithinAt
    --> ⊢ -(↑2 * t ^ (2 - 1)) / (t ^ 2) ^ 2 = -(2 / t ^ 3)
    norm_num; /-> ⊢ -(2 * t) / (t ^ 2) ^ 2 = -(2 / t ^ 3) -/ field_simp
  --> ⊢ InjOn (fun t => (t ^ 2)⁻¹ - v) {t | 0 < t ∧ v * t ^ 2 < 1}
  · intro s a t b e
    --> s : ℝ;  a : s ∈ {t | 0 < t ∧ v * t ^ 2 < 1};  t : ℝ;  b : t ∈ {t | 0 < t ∧ v * t ^ 2 < 1}
    --> e : (fun t => (t ^ 2)⁻¹ - v) s = (fun t => (t ^ 2)⁻¹ - v) t  ⊢ s = t
    simpa [sq_eq_sq₀ a.1.le b.1.le] using e
lemma Kr_zero {r} (h : 0 < r) : Kr 0 r = 1/r := by
  rw [Kr_sub le_rfl]; simp only [zero_mul,zero_lt_one,and_true]
  --> ⊢ 2 / √π * ∫ (t : ℝ) in {t | 0 < t}, rexp (-r ^ 2 * t ^ 2) = 1 / r
  erw [integral_gaussian_Ioi]; rw [sqrt_div pi_pos.le,sqrt_sq h.le]; /-> ⊢ 2 / √π * (√π / r / 2) = 1 / r -/ field_simp
lemma Kr_eq {v} (h : 0 < v) (r) : Kr v r = 2/√π*∫ t in 0..1/√v, exp (-r^2*t^2) := by
  rw [Kr_sub h.le,intervalIntegral.integral_of_le (by positivity),integral_Ioc_eq_integral_Ioo]
  --> ⊢ 2 / √π * ∫ (t : ℝ) in {t | 0 < t ∧ v * t ^ 2 < 1}, rexp (-r ^ 2 * t ^ 2) = 2 / √π * ∫ (t : ℝ) in Ioo 0 (1 / √v), rexp (-r ^ 2 * t ^ 2) ∂volume
  congr 3; ext t; refine and_congr_right fun a => ?_
  --> t : ℝ;  a : 0 < t  ⊢ v * t ^ 2 < 1 ↔ t < 1 / √v
  rw [lt_div_iff₀ (by positivity),←sq_lt_one_iff₀ (a:=t*√v) (by positivity),mul_pow,sq_sqrt h.le,mul_comm]
lemma Kr_pos {v} (h : 0 < v) (r : ℝ) : 0 < Kr v r := by
  rw [Kr_eq h]; /-> ⊢ 0 < 2 / √π * ∫ (t : ℝ) in 0..1 / √v, rexp (-r ^ 2 * t ^ 2) -/ exact mul_pos (by positivity) (intervalIntegral.intervalIntegral_pos_of_pos (Continuous.intervalIntegrable (by fun_prop) _ _) (fun _ => exp_pos _) (by positivity))
lemma Kr_kb {v} (h : 0 < v) (r) : Kr v r = Numerics.kb v (r^2) := by
  have := intervalIntegral.integral_comp_div (a:=0) (b:=1) (fun t => exp (-r^2*t^2)) (sqrt_pos.2 h).ne'
  --> this : ∫ (x : ℝ) in 0..1, rexp (-r ^ 2 * (x / √v) ^ 2) = √v • ∫ (x : ℝ) in 0 / √v..1 / √v, rexp (-r ^ 2 * x ^ 2)
  simp only [div_pow,sq_sqrt h.le,zero_div,smul_eq_mul] at this
  --> this : ∫ (x : ℝ) in 0..1, rexp (-r ^ 2 * (x ^ 2 / v)) = √v * ∫ (x : ℝ) in 0..1 / √v, rexp (-r ^ 2 * x ^ 2)
  rw [Kr_eq h,Numerics.kb,Numerics.boys]
  simp only [mul_zero,pow_zero,one_mul,show ∀ t : ℝ, -(r^2/v)*t^2 = -r^2*(t^2/v) by intro t; ring,this]
  --> ⊢ … = 2 / √π / √v * (√v * ∫ (t : ℝ) in 0..1 / √v, rexp (-r ^ 2 * t ^ 2))
  field_simp
lemma Kr_ke {v r} (h : 0 < v) (k : 0 < r) : Kr v r = Numerics.erf (r/√v)/r := by
  have := intervalIntegral.integral_comp_mul_left (a:=0) (b:=1/√v) (fun t => exp (-t^2)) k.ne'
  --> this : ∫ (x : ℝ) in 0..1 / √v, rexp (-(r * x) ^ 2) = r⁻¹ • ∫ (x : ℝ) in r * 0..r * (1 / √v), rexp (-x ^ 2)
  simp only [mul_pow,mul_zero,mul_one_div,smul_eq_mul] at this
  --> this : ∫ (x : ℝ) in 0..1 / √v, rexp (-(r ^ 2 * x ^ 2)) = r⁻¹ * ∫ (x : ℝ) in 0..r / √v, rexp (-x ^ 2)
  simp only [Kr_eq h,Numerics.erf,neg_mul,this]; ring
lemma Kr_at0 {v} (h : 0 < v) : Kr v 0 = 2/√π/√v := by rw [Kr_eq h]; simp; /-> ⊢ 2 / √π * (√v)⁻¹ = 2 / √π / √v -/ ring
lemma Kr_mono {v w r s} (h : 0 < v) (k : v≤w) (a : 0≤r) (b : r ≤ s) : Kr w s ≤ Kr v r := by
  rw [Kr_eq h,Kr_eq (h.trans_le k)]; refine mul_le_mul_of_nonneg_left ?_ (by positivity)
  --> ⊢ ∫ (t : ℝ) in 0..1 / √w, rexp (-s ^ 2 * t ^ 2) ≤ ∫ (t : ℝ) in 0..1 / √v, rexp (-r ^ 2 * t ^ 2)
  trans ∫ t in 0..1/√w, exp (-r^2*t^2)
  --> ⊢ ∫ (t : ℝ) in 0..1 / √w, rexp (-s ^ 2 * t ^ 2) ≤ ∫ (t : ℝ) in 0..1 / √w, rexp (-r ^ 2 * t ^ 2)
  · exact intervalIntegral.integral_mono_on (by positivity) (Continuous.intervalIntegrable (by fun_prop) _ _) (Continuous.intervalIntegrable (by fun_prop) _ _) fun t _ => by gcongr
  --> ⊢ ∫ (t : ℝ) in 0..1 / √w, rexp (-r ^ 2 * t ^ 2) ≤ ∫ (t : ℝ) in 0..1 / √v, rexp (-r ^ 2 * t ^ 2)
  · exact intervalIntegral.integral_mono_interval le_rfl (by positivity) (by gcongr) (.of_forall fun _ => (exp_pos _).le) (Continuous.intervalIntegrable (by fun_prop) _ _)
lemma Kr_le {v r} (h : 0 < v) (k : 0 < r) : Kr v r ≤ 1/r := by
  rw [←Kr_zero k,Kr_sub h.le,Kr_sub le_rfl]; refine mul_le_mul_of_nonneg_left ?_ (by positivity)
  --> ⊢ ∫ (t : ℝ) in {t | 0 < t ∧ v * t ^ 2 < 1}, rexp (-r ^ 2 * t ^ 2) ≤ ∫ (t : ℝ) in {t | 0 < t ∧ 0 * t ^ 2 < 1}, rexp (-r ^ 2 * t ^ 2)
  exact setIntegral_mono_set (integrable_exp_neg_mul_sq (by positivity)).integrableOn (.of_forall fun _ => (exp_pos _).le) (.of_forall fun t a => ⟨a.1,by simp⟩)
@[fun_prop] lemma Kr_meas : Measurable fun p : ℝ×ℝ => Kr p.1 p.2 :=
  (StronglyMeasurable.integral_prod_right' (f:=fun q : (ℝ×ℝ)×ℝ => Nr (q.1.1+q.2) q.1.2) (Measurable.stronglyMeasurable (by unfold Nr; fun_prop))).measurable.const_mul _
lemma NG_Kr {v w} (h : 0 < v) (k : 0≤w) (c d) : HI (fun x => NG v c x*Kr w ‖x-d‖) (Kr (v+w) ‖c-d‖) := by
  have i : IntegrableOn (fun t => Nr (v+w+t) ‖c-d‖) (Ioi 0) := Integrable.of_integral_ne_zero (right_ne_zero_of_mul (Kr_pos (v:=v+w) (by linarith) _).ne')
  obtain ⟨a,b⟩ := tonelli (ν:=volume) (F:=fun p : ℝ×Space => NG v c p.2*NG (w+p.1) d p.2) (by unfold NG Nr; fun_prop) i (by
    --> ⊢ ∀ᵐ (x : ℝ) ∂volume.restrict (Ioi 0), (∀ (y : Space), 0 ≤ NG v c (x, y).2 * NG (w + (x, y).1) d (x, y).2) ∧ Integrable (fun y => NG v c (x, y).2 * NG (w + (x, y).1) d (x, y).2) volume ∧ ∫ (y : Space), NG v c (x, y).2 * NG (w + (x, y).1) d (x, y).2 = Nr (v + w + x) ‖c - d‖
    filter_upwards [ae_restrict_mem measurableSet_Ioi] with t (ht : 0 < t)
    --> t : ℝ;  ht : 0 < t
    --> ⊢ (∀ (y : Space), 0 ≤ NG v c y * NG (w + t) d y) ∧ Integrable (fun y => NG v c y * NG (w + t) d y) volume ∧ ∫ (y : Space), NG v c y * NG (w + t) d y = Nr (v + w + t) ‖c - d‖
    have := NG_ov h (w:=w+t) (by linarith) c d
    --> this : HI (fun x => NG v c x * NG (w + t) d x) (Nr (v + (w + t)) ‖c - d‖)
    exact ⟨fun _ => mul_nonneg (Nr_nn _ _) (Nr_nn _ _),this.i,by rw [this.e,add_assoc]⟩)
  --> a : Integrable (fun p => NG v c p.2 * NG (w + p.1) d p.2) ((volume.restrict (Ioi 0)).prod volume)
  --> b : ∫ (p : ℝ × Space), NG v c p.2 * NG (w + p.1) d p.2 ∂(volume.restrict (Ioi 0)).prod volume = ∫ (x : ℝ) in Ioi 0, Nr (v + w + x) ‖c - d‖
  rw [integral_prod_symm _ a] at b
  --> b : ∫ (y : Space), ∫ (x : ℝ) in Ioi 0, NG v c (x, y).2 * NG (w + (x, y).1) d (x, y).2 = …
  refine (HI.mul ⟨a.integral_prod_right,b⟩ π).cg (fun x => ?_) rfl
  --> x : Space
  --> ⊢ NG v c x * Kr w ‖x - d‖ = π * ∫ (x_1 : ℝ) in Ioi 0, NG v c (x_1, x).2 * NG (w + (x_1, x).1) d (x_1, x).2
  simp only [integral_const_mul,Kr,NG]; /-> ⊢ Nr v ‖x - c‖ * (π * ∫ (t : ℝ) in Ioi 0, Nr (w + t) ‖x - d‖) = π * (Nr v ‖x - c‖ * ∫ (t : ℝ) in Ioi 0, Nr (w + t) ‖x - d‖) -/ ring
lemma NG_coul {v} (h : 0 < v) (c d) : HI (fun x => NG v c x*(1/‖x-d‖)) (Kr v ‖c-d‖) := by
  have a := NG_Kr h le_rfl c d
  --> a : HI (fun x => NG v c x * Kr 0 ‖x - d‖) (Kr (v + 0) ‖c - d‖)
  have e : (fun x => NG v c x*Kr 0 ‖x-d‖) =ᵐ[volume] fun x => NG v c x*(1/‖x-d‖) := by
    filter_upwards [Measure.ae_ne volume d] with x hx
    --> x : Space;  hx : x ≠ d  ⊢ NG v c x * Kr 0 ‖x - d‖ = NG v c x * (1 / ‖x - d‖)
    rw [Kr_zero (norm_pos_iff.2 (sub_ne_zero.2 hx))]
  exact ⟨a.i.congr e,by rw [←integral_congr_ae e,a.e,add_zero]⟩
lemma NG_eri {v w} (h : 0 < v) (k : 0 < w) (c d) : HI (fun p : Space×Space => NG v c p.1*NG w d p.2*(1/‖p.1-p.2‖)) (Kr (v+w) ‖c-d‖) := by
  have i := NG_Kr h k.le c d
  --> i : HI (fun x => NG v c x * Kr w ‖x - d‖) (Kr (v + w) ‖c - d‖)
  obtain ⟨a,b⟩ := tonelli (ν:=volume) (F:=fun p : Space×Space => NG v c p.1*NG w d p.2*(1/‖p.1-p.2‖)) (by unfold NG Nr; fun_prop) i.i (.of_forall fun x => by
    --> x : Space
    --> ⊢ (∀ (y : Space), 0 ≤ NG v c (x, y).1 * NG w d (x, y).2 * (1 / ‖(x, y).1 - (x, y).2‖)) ∧ Integrable (fun y => NG v c (x, y).1 * NG w d (x, y).2 * (1 / ‖(x, y).1 - (x, y).2‖)) volume ∧ ∫ (y : Space), NG v c (x, y).1 * NG w d (x, y).2 * (1 / ‖(x, y).1 - (x, y).2‖) = NG v c x * Kr w ‖x - d‖
    have := (NG_coul k d x).mul (NG v c x)
    --> this : HI (fun x_1 => NG v c x * (NG w d x_1 * (1 / ‖x_1 - x‖))) (NG v c x * Kr w ‖d - x‖)
    simp only [norm_sub_rev _ x,←mul_assoc] at this
    --> this : HI (fun x_1 => NG v c x * NG w d x_1 * (1 / ‖x - x_1‖)) (NG v c x * Kr w ‖x - d‖)
    exact ⟨fun _ => by unfold NG Nr; positivity,this.i,this.e⟩)
  --> a : Integrable (fun p => NG v c p.1 * NG w d p.2 * (1 / ‖p.1 - p.2‖)) (volume.prod volume)
  --> b : ∫ (p : Space × Space), NG v c p.1 * NG w d p.2 * (1 / ‖p.1 - p.2‖) ∂volume.prod volume = ∫ (x : Space), NG v c x * Kr w ‖x - d‖
  exact ⟨a,b.trans i.e⟩
lemma Kr_psd {ι} (s : Finset ι) (q v : ι → ℝ) (c : ι → Space) (h : ∀ i∈s, 0 < v i) : 0 ≤ ∑ i∈s, ∑ j∈s, q i*q j*Kr (v i+v j) ‖c i-c j‖ := by
  have I (i) (hi : i∈s) (j) (hj : j∈s) : Integrable (fun t => q i*q j*Nr (v i+v j+t) ‖c i-c j‖) (volume.restrict (Ioi 0)) :=
    (Integrable.of_integral_ne_zero (right_ne_zero_of_mul (Kr_pos (add_pos (h i hi) (h j hj)) _).ne')).const_mul _
  have : 0 ≤ π*∫ t in Ioi 0, ∑ i∈s, ∑ j∈s, q i*q j*Nr (v i+v j+t) ‖c i-c j‖ := by
    refine mul_nonneg pi_pos.le (setIntegral_nonneg measurableSet_Ioi fun t (ht : 0 < t) => ?_)
    --> t : ℝ;  ht : 0 < t  ⊢ 0 ≤ ∑ i ∈ s, ∑ j ∈ s, q i * q j * Nr (v i + v j + t) ‖c i - c j‖
    have := (HI.sum s fun i hi => HI.sum s fun j hj => (NG_ov (add_pos (h i hi) (half_pos ht)) (add_pos (h j hj) (half_pos ht)) (c i) (c j)).mul (q i*q j)).nn fun x => by
      --> x : Space
      --> ⊢ 0 ≤ ∑ i ∈ s, ∑ i_1 ∈ s, q i * q i_1 * (NG (v i + t / 2) (c i) x * NG (v i_1 + t / 2) (c i_1) x)
      simp only [mul_mul_mul_comm (q _) (q _),←Finset.sum_mul_sum]; /-> ⊢ 0 ≤ (∑ i ∈ s, q i * NG (v i + t / 2) (c i) x) * ∑ i ∈ s, q i * NG (v i + t / 2) (c i) x -/ exact mul_self_nonneg _
    --> this : 0 ≤ ∑ i ∈ s, ∑ i_1 ∈ s, q i * q i_1 * Nr (v i + t / 2 + (v i_1 + t / 2)) ‖c i - c i_1‖
    simpa only [show ∀ a b : ℝ, a+t/2+(b+t/2)=a+b+t by intros; ring] using this
  rw [integral_finset_sum _ fun i hi => integrable_finset_sum _ (I i hi),Finset.mul_sum] at this
  --> this : 0 ≤ ∑ i ∈ s, π * ∫ (a : ℝ) in Ioi 0, ∑ i_1 ∈ s, q i * q i_1 * Nr (v i + v i_1 + a) ‖c i - c i_1‖
  refine this.trans_eq (Finset.sum_congr rfl fun i hi => ?_)
  --> i : ι;  hi : i ∈ s
  --> ⊢ π * ∫ (a : ℝ) in Ioi 0, ∑ i_1 ∈ s, q i * q i_1 * Nr (v i + v i_1 + a) ‖c i - c i_1‖ = …
  rw [integral_finset_sum _ (I i hi),Finset.mul_sum]; congr 1; ext j; rw [integral_const_mul,Kr]; /-> j : ι  ⊢ π * (q i * q j * ∫ (a : ℝ) in Ioi 0, Nr (v i + v j + a) ‖c i - c j‖) = q i * q j * (π * ∫ (t : ℝ) in Ioi 0, Nr (v i + v j + t) ‖c i - c j‖) -/ ring
def zax (z : ℝ) : Space := !₂[0,0,z]
def ons (n : ℕ) (q w z : ℕ → ℝ) (g v : ℝ) (x : Space) := g*((∑ k∈Finset.range n, q k*Kr (v+w k) ‖x-zax (z k)‖)-g*(Kr (v+v) 0/2))
def onc (n : ℕ) (q w z : ℕ → ℝ) := (∑ k∈Finset.range n, ∑ l∈Finset.range n, q k*q l*Kr (w k+w l) ‖zax (z k)-zax (z l)‖)/2
lemma onsager {N} (n q w z) (hw : ∀ k < n, 0 < w k) (g v : Fin N → ℝ) (hv : ∀ i, 0 < v i) (x : Fin N → Space) :
    ∑ i, ons n q w z (g i) (v i) (x i) ≤ onc n q w z+(∑ i, ∑ j∈Finset.univ.erase i, g i*g j*Kr (v i+v j) ‖x i-x j‖)/2 := by
  have := Kr_psd (Finset.univ.disjSum (Finset.range n)) (Sum.elim g fun k => -q k) (Sum.elim v w) (Sum.elim x fun k => zax (z k)) (by rintro (i|i) <;> simp_all)
  --> this : 0 ≤ ∑ i ∈ Finset.univ.disjSum (Finset.range n), ∑ j ∈ Finset.univ.disjSum (Finset.range n), Sum.elim g (fun k => -q k) i * Sum.elim g (fun k => -q k) j * Kr (Sum.elim v w i + Sum.elim v w j) ‖Sum.elim x (fun k => zax (z k)) i - Sum.elim x (fun k => zax (z k)) j‖
  simp only [Finset.sum_disjSum,Sum.elim_inl,Sum.elim_inr,Finset.sum_add_distrib,mul_neg,neg_mul,neg_neg,Finset.sum_neg_distrib] at this
  --> this : 0 ≤ ∑ x_1, ∑ x_2, g x_1 * g x_2 * Kr (v x_1 + v x_2) ‖x x_1 - x x_2‖ + -∑ x_1 ∈ Finset.range n, ∑ x_2, q x_1 * g x_2 * Kr (w x_1 + v x_2) ‖zax (z x_1) - x x_2‖ + -(∑ x_1, ∑ x_2 ∈ Finset.range n, g x_1 * q x_2 * Kr (v x_1 + w x_2) ‖x x_1 - zax (z x_2)‖ + -∑ x ∈ Finset.range n, ∑ x_1 ∈ Finset.range n, q x * q x_1 * Kr (w x + w x_1) ‖zax (z x) - zax (z x_1)‖)
  have e : ∑ k∈Finset.range n, ∑ i, q k*g i*Kr (w k+v i) ‖zax (z k)-x i‖ = ∑ i, ∑ k∈Finset.range n, g i*q k*Kr (v i+w k) ‖x i-zax (z k)‖ := by
    rw [Finset.sum_comm]; /-> ⊢ ∑ y, ∑ x_1 ∈ Finset.range n, q x_1 * g y * Kr (w x_1 + v y) ‖zax (z x_1) - x y‖ = … -/ simp only [mul_comm (q _),add_comm (w _),norm_sub_rev (zax _)]
  simp only [ons,onc,Finset.sum_erase_eq_sub (Finset.mem_univ _),mul_sub,Finset.sum_sub_distrib,Finset.mul_sum,←mul_assoc,←mul_div_assoc,←Finset.sum_div,sub_self,norm_zero]
  --> ⊢ ∑ x_1, ∑ x_2 ∈ Finset.range n, g x_1 * q x_2 * Kr (v x_1 + w x_2) ‖x x_1 - zax (z x_2)‖ - (∑ i, g i * g i * Kr (v i + v i) 0) / 2 ≤ (∑ k ∈ Finset.range n, ∑ l ∈ Finset.range n, q k * q l * Kr (w k + w l) ‖zax (z k) - zax (z l)‖) / 2 + (∑ x_1, ∑ j, g x_1 * g j * Kr (v x_1 + v j) ‖x x_1 - x j‖ - ∑ x, g x * g x * Kr (v x + v x) 0) / 2
  linarith
lemma erf_tan {z y : ℝ} (hz : 0≤z) (hy : 0≤y) : Numerics.erf y ≤ Numerics.erf z+2/√π*exp (-z^2)*(y-z) := by
  have I (a b : ℝ) : IntervalIntegrable (fun t => exp (-t^2)) volume a b := Continuous.intervalIntegrable (by fun_prop) _ _
  have : ∫ t in z..y, exp (-t^2) ≤ ∫ t in z..y, exp (-z^2) := by
    rcases le_total z y with h|h
    --> h : z ≤ y
    · exact intervalIntegral.integral_mono_on h (I _ _) (by simp) fun t ⟨a,b⟩ => by gcongr
    --> h : y ≤ z
    · rw [intervalIntegral.integral_symm y z,intervalIntegral.integral_symm y z,neg_le_neg_iff]
      --> ⊢ ∫ (x : ℝ) in y..z, rexp (-z ^ 2) ≤ ∫ (x : ℝ) in y..z, rexp (-x ^ 2)
      exact intervalIntegral.integral_mono_on h (by simp) (I _ _) fun t ⟨a,b⟩ => by have := hy.trans a; /-> t : ℝ;  x✝ : t ∈ Icc y z;  a : y ≤ t;  b : t ≤ z;  this : 0 ≤ t  ⊢ rexp (-z ^ 2) ≤ rexp (-t ^ 2) -/ gcongr
  unfold Numerics.erf; rw [←intervalIntegral.integral_add_adjacent_intervals (I 0 z) (I z y)]
  have := mul_le_mul_of_nonneg_left this (show 0 ≤ 2/√π by positivity)
  --> this : 2 / √π * ∫ (t : ℝ) in z..y, rexp (-t ^ 2) ≤ 2 / √π * ∫ (t : ℝ) in z..y, rexp (-z ^ 2)
  simp only [intervalIntegral.integral_const,smul_eq_mul] at this; /-> this : 2 / √π * ∫ (t : ℝ) in z..y, rexp (-t ^ 2) ≤ 2 / √π * ((y - z) * rexp (-z ^ 2)) -/ linarith
end
noncomputable section
open MeasureTheory Set Real Function
abbrev Cf (N : ℕ) := Fin N → Space
section
variable {X : Type} [NormedAddCommGroup X] [NormedSpace ℝ X] [MeasureSpace X] [BorelSpace X] [FiniteDimensional ℝ X] [IsLocallyFiniteMeasure (volume : Measure X)] {f g : X → ℝ}
structure Test (f : X → ℝ) : Prop where
  s : ContDiff ℝ (⊤ : ℕ∞) f
  k : HasCompactSupport f
lemma Test.c (h : Test f) : Continuous f := h.s.continuous
lemma Test.d (h : Test f) : Differentiable ℝ f := h.s.differentiable (by simp)
lemma Test.fd (h : Test f) (v) : Test fun x => fderiv ℝ f x v := ⟨(h.s.fderiv_right (by simp)).clm_apply contDiff_const,h.k.fderiv_apply ℝ v⟩
structure Adm (f : X → ℝ) : Prop where
  l : LocallyIntegrable f
structure Bd (f : X → ℝ) : Prop where
  m : Measurable f
  b : ∃ C, ∀ x, |f x| ≤ C
lemma Adm.c (h : Continuous f) : Adm f := ⟨h.locallyIntegrable⟩
lemma Adm.const (c : ℝ) : Adm fun _ : X => c := .c continuous_const
lemma Adm.add (h : Adm f) (k : Adm g) : Adm fun x => f x+g x := ⟨h.l.add k.l⟩
lemma Adm.sub (h : Adm f) (k : Adm g) : Adm fun x => f x-g x := ⟨h.l.sub k.l⟩
lemma Adm.mul (k : Adm g) (h : Continuous f) : Adm fun x => f x*g x := ⟨locallyIntegrable_iff.2 fun _ hk => (k.l.integrableOn_isCompact hk).continuousOn_mul h.continuousOn hk⟩
lemma Adm.cm (k : Adm g) (c : ℝ) : Adm fun x => c*g x := k.mul continuous_const
lemma Adm.dv (k : Adm g) (c : ℝ) : Adm fun x => g x/c := by simpa only [div_eq_inv_mul] using k.cm c⁻¹
lemma Adm.sum {ι} (s : Finset ι) {f : ι → X → ℝ} (h : ∀ i, Adm (f i)) : Adm fun x => ∑ i∈s, f i x := ⟨locallyIntegrable_finset_sum _ fun i _ => (h i).l⟩
lemma Bd.int (h : Bd f) {μ : Measure X} (k : Integrable g μ) : Integrable (fun x => f x*g x) μ := by
  obtain ⟨C,b⟩ := h.b; /-> C : ℝ;  b : ∀ (x : X), |f x| ≤ C -/ exact k.bdd_mul h.m.aestronglyMeasurable (.of_forall b)
lemma Bd.mul (h : Bd f) (k : Adm g) : Adm fun x => f x*g x := ⟨locallyIntegrable_iff.2 fun _ hk => h.int (k.l.integrableOn_isCompact hk)⟩
lemma Bd.adm (h : Bd f) : Adm f := by simpa using h.mul (.const 1)
lemma Adm.i1 (k : Adm g) (h : Test f) : Integrable fun x => g x*f x := k.l.integrable_smul_right_of_hasCompactSupport h.c h.k
lemma Adm.i2 (k : Adm g) (h : Test f) : Integrable fun x => g x*f x^2 := ((k.mul h.c).i1 h).congr (.of_forall fun x => by ring)
lemma Test.i2 (h : Test f) : Integrable fun x => f x^2 := by simpa using (Adm.const 1).i2 h
lemma Test.l2 (h : Test f) : MemLp f 2 := h.c.memLp_of_hasCompactSupport h.k
end
variable {n : ℕ}
lemma Bd.ev {f : Space → ℝ} (h : Bd f) (i : Fin n) : Bd fun x : Cf n => f (x i) := ⟨h.m.comp (measurable_pi_apply i),h.b.imp fun _ h _ => h _⟩
def pd (u : Space → ℝ) (k : Fin 3) (y : Space) := fderiv ℝ u y (EuclideanSpace.single k 1)
def DD (ψ : Cf n → ℝ) (i : Fin n) (k : Fin 3) (x : Cf n) := fderiv ℝ ψ x (Pi.single i (EuclideanSpace.single k 1))
def gs (u : Space → ℝ) (y) := ∑ k, pd u k y^2
def Gs (ψ : Cf n → ℝ) (i x) := ∑ k, DD ψ i k x^2
lemma Test.gs {u m : Space → ℝ} (h : Test u) (k : Adm m) : Integrable fun y => m y*gs u y := by
  simp only [_root_.gs,Finset.mul_sum]; /-> ⊢ Integrable (fun y => ∑ i, m y * pd u i y ^ 2) volume -/ exact integrable_finset_sum _ fun _ _ => k.i2 (h.fd _)
lemma Test.Gs {u m : Cf n → ℝ} (h : Test u) (k : Adm m) (i) : Integrable fun y => m y*Gs u i y := by
  simp only [_root_.Gs,Finset.mul_sum]; /-> ⊢ Integrable (fun y => ∑ i_1, m y * DD u i i_1 y ^ 2) volume -/ exact integrable_finset_sum _ fun _ _ => k.i2 (h.fd _)
def Anti (σ : Fin n → Bool) (ψ : Cf n → ℝ) := ∀ i j, i≠j → σ i=σ j → ∀ x, ψ (x∘Equiv.swap i j) = -ψ x
def ins (i : Fin (n+1)) (y : Space) (z : Cf n) : Cf (n+1) := i.insertNth y z
@[simp] lemma ins_same (i y) (z : Cf n) : ins i y z i = y := by simp [ins]
@[simp] lemma ins_ab (i y j) (z : Cf n) : ins i y z (i.succAbove j) = z j := by simp [ins]
@[simp] lemma ins_up (i y w) (z : Cf n) : update (ins i y z) i w = ins i w z := by simp [ins]
lemma rem_mp (i : Fin (n+1)) : MeasurePreserving fun x : Cf (n+1) => (x i,fun j => x (i.succAbove j)) := volume_preserving_piFinSuccAbove (fun _ => Space) i
lemma ins_mp (i : Fin (n+1)) : MeasurePreserving fun p : Space×Cf n => ins i p.1 p.2 := (volume_preserving_piFinSuccAbove (fun _ => Space) i).symm
lemma HI.sl {F : Cf (n+1) → ℝ} {a} (h : HI F a) (i) : HI (fun z => ∫ y, F (ins i y z)) a :=
  have k := h.mp (ins_mp i); ⟨k.i.integral_prod_right,(integral_prod_symm _ k.i).symm.trans k.e⟩
lemma HI.sr {F : Cf (n+1) → ℝ} {a} (h : HI F a) (i) : HI (fun y => ∫ z, F (ins i y z)) a :=
  have k := h.mp (ins_mp i); ⟨k.i.integral_prod_left,(integral_prod _ k.i).symm.trans k.e⟩
lemma ins_cd (i : Fin (n+1)) : ContDiff ℝ (⊤ : ℕ∞) fun p : Space×Cf n => ins i p.1 p.2 := by
  rw [contDiff_pi,i.forall_iff_succAbove]; simp only [ins_same,ins_ab]; exact ⟨by fun_prop,fun _ => by fun_prop⟩
lemma Test.sl {ψ : Cf (n+1) → ℝ} (h : Test ψ) (i z) : Test fun y => ψ (ins i y z) :=
  ⟨h.s.comp ((ins_cd i).comp (contDiff_id.prodMk contDiff_const)),.intro (h.k.image (continuous_apply i)) fun y hy => by_contra fun c => hy ⟨_,subset_tsupport _ c,by simp⟩⟩
lemma Test.sr {ψ : Cf (n+1) → ℝ} (h : Test ψ) (i y) : Test fun z => ψ (ins i y z) :=
  ⟨h.s.comp ((ins_cd i).comp (contDiff_const.prodMk contDiff_id)),.intro (h.k.image (f:=fun x j => x (i.succAbove j)) (by fun_prop)) fun y hy => by_contra fun c => hy ⟨_,subset_tsupport _ c,by simp⟩⟩
lemma fd_eq {X Y} [NormedAddCommGroup X] [NormedSpace ℝ X] [NormedAddCommGroup Y] [NormedSpace ℝ Y] {f : X → ℝ} {g : Y → ℝ} (hf : Differentiable ℝ f) (hg : Differentiable ℝ g) {x v y w} (c : ℝ) (e : ∀ t : ℝ, f (x+t•v)=c*g (y+t•w)) : fderiv ℝ f x v = c*fderiv ℝ g y w := by
  have a := (hf x).hasFDerivAt.hasLineDerivAt v
  --> a : HasLineDerivAt ℝ f ((fderiv ℝ f x) v) x v
  simp only [HasLineDerivAt,e] at a
  --> a : HasDerivAt (fun t => c * g (y + t • w)) ((fderiv ℝ f x) v) 0
  exact a.unique (HasDerivAt.const_mul c ((hg y).hasFDerivAt.hasLineDerivAt w))
lemma gs_sl {ψ : Cf (n+1) → ℝ} (h : Test ψ) (i y z) : gs (fun y => ψ (ins i y z)) y = Gs ψ i (ins i y z) := by
  unfold gs Gs; congr! 2 with k
  --> k : Fin 3;  a✝ : k ∈ Finset.univ  ⊢ pd (fun y => ψ (ins i y z)) k y = DD ψ i k (ins i y z)
  refine (fd_eq (h.sl i z).d h.d 1 fun t => ?_).trans (one_mul _)
  --> t : ℝ
  --> ⊢ ψ (ins i (y + t • EuclideanSpace.single k 1) z) = 1 * ψ (ins i y z + t • Pi.single i (EuclideanSpace.single k 1))
  rw [one_mul]; congr 1; rw [funext_iff,i.forall_iff_succAbove]; /-> ⊢ ins i (y + t • EuclideanSpace.single k 1) z i = … i ∧ ∀ (i_1 : Fin n), ins i (y + t • EuclideanSpace.single k 1) z (i.succAbove i_1) = (ins i y z + t • Pi.single i (EuclideanSpace.single k 1)) (i.succAbove i_1) -/ simp
lemma gs_sr {ψ : Cf (n+1) → ℝ} (h : Test ψ) (i y z j) : Gs (fun z => ψ (ins i y z)) j z = Gs ψ (i.succAbove j) (ins i y z) := by
  unfold Gs; congr! 2 with k
  --> k : Fin 3;  a✝ : k ∈ Finset.univ
  --> ⊢ DD (fun z => ψ (ins i y z)) j k z = DD ψ (i.succAbove j) k (ins i y z)
  refine (fd_eq (h.sr i y).d h.d 1 fun t => ?_).trans (one_mul _)
  --> t : ℝ
  --> ⊢ ψ (ins i y (z + t • Pi.single j (EuclideanSpace.single k 1))) = 1 * ψ (ins i y z + t • Pi.single (i.succAbove j) (EuclideanSpace.single k 1))
  rw [one_mul]; congr 1; rw [funext_iff,i.forall_iff_succAbove]; /-> ⊢ ins i y … i = … i ∧ ∀ (i_1 : Fin n), ins i y (z + t • Pi.single j (EuclideanSpace.single k 1)) (i.succAbove i_1) = (ins i y z + t • Pi.single (i.succAbove j) (EuclideanSpace.single k 1)) (i.succAbove i_1) -/ simp [Pi.single_apply]
lemma Adm.shift {Q : Space → ℝ} (hQ : Adm Q) (i : Fin (n+1)) (h : Cf n → Space) (m : Measurable h) (b : ∀ z, ‖h z‖≤‖z‖) : Adm fun x : Cf (n+1) => Q (x i-h fun j => x (i.succAbove j)) := by
  refine ⟨locallyIntegrable_iff.2 fun K hK => ?_⟩
  --> K : Set (Cf (n + 1));  hK : IsCompact K
  --> ⊢ IntegrableOn (fun x => Q (x i - h fun j => x (i.succAbove j))) K volume
  obtain ⟨R,hR⟩ := hK.isBounded.exists_norm_le
  --> R : ℝ;  hR : ∀ x ∈ K, ‖x‖ ≤ R
  have a := (hQ.l.integrableOn_isCompact (isCompact_closedBall 0 (R+R))).integrable_indicator measurableSet_closedBall
  --> a : Integrable ((Metric.closedBall 0 (R + R)).indicator Q) volume
  have c := ((Adm.const 1).l.integrableOn_isCompact (isCompact_closedBall (0:Cf n) R)).integrable_indicator measurableSet_closedBall
  --> c : Integrable ((Metric.closedBall 0 R).indicator fun x => 1) volume
  have s := (MeasurePreserving.id (volume : Measure (Cf n))).skew_product (μc:=volume) (μd:=volume) (g:=fun z (y : Space) => y-h z) (by unfold uncurry; fun_prop) (.of_forall fun z => (measurePreserving_sub_right _ _).map_eq)
  --> s : MeasurePreserving (fun p => (id p.1, p.2 - h p.1)) (volume.prod volume) (volume.prod volume)
  refine (((s.comp Measure.measurePreserving_swap).comp (rem_mp i)).integrable_comp_of_integrable (c.mul_prod a)).integrableOn.congr_fun (fun x hx => ?_) hK.measurableSet
  --> x : Cf (n + 1);  hx : x ∈ K
  --> ⊢ ((fun z => (Metric.closedBall 0 R).indicator (fun x => 1) z.1 * (Metric.closedBall 0 (R + R)).indicator Q z.2) ∘ ((fun p => (id p.1, p.2 - h p.1)) ∘ Prod.swap) ∘ fun x => (x i, fun j => x (i.succAbove j))) x = …
  have u (j) := (norm_le_pi_norm x j).trans (hR x hx)
  --> u : ∀ (j : Fin (n + 1)), ‖x j‖ ≤ R
  have v : ‖fun j => x (i.succAbove j)‖ ≤ R := (pi_norm_le_iff_of_nonneg ((norm_nonneg _).trans (u i))).2 fun _ => u _
  have w := (norm_sub_le _ _).trans (add_le_add (u i) ((b _).trans v))
  --> w : ‖x i - h fun j => x (i.succAbove j)‖ ≤ R + R
  simp [indicator,v,w]
lemma Adm.ev {Q : Space → ℝ} (h : Adm Q) (i : Fin n) : Adm fun x : Cf n => Q (x i) := by
  cases n; exact i.elim0; /-> i : Fin (n✝ + 1) -/ simpa using h.shift i (fun _ => 0) (by fun_prop) (by simp)
lemma adm_inv (c : Space) : Adm fun x => 1/‖x-c‖ := by
  have p (x) : NG 1 0 x ≠ 0 := by unfold NG Nr; /-> ⊢ rexp (-‖x - 0‖ ^ 2 / 1) / √(π * 1) ^ 3 ≠ 0 -/ positivity
  have := (Adm.mk (NG_coul one_pos 0 c).i.locallyIntegrable).mul (f:=fun x => (NG 1 0 x)⁻¹) (Continuous.inv₀ (by unfold NG Nr; fun_prop) p)
  --> this : Adm fun x => (NG 1 0 x)⁻¹ * (NG 1 0 x * (1 / ‖x - c‖))
  simpa [p] using this
lemma adm_ee (i j : Fin n) : Adm fun x : Cf n => 1/‖x i-x j‖ := by
  cases n; /-> i j : Fin 0 -/ exact i.elim0
  --> i j : Fin (n✝ + 1)
  revert j; rw [i.forall_iff_succAbove]; refine ⟨by simpa using Adm.const 0,fun j => ?_⟩
  --> j : Fin n✝  ⊢ Adm fun x => 1 / ‖x i - x (i.succAbove j)‖
  simpa using (adm_inv 0).shift i (fun z => z j) (by fun_prop) fun z => norm_le_pi_norm z j
lemma ae_inj : ∀ᵐ x : Cf n, ∀ i j, j≠i → x i≠x j := …  -- left out, as it's proved elsewhere
def vn (x : Space) := -6*(1/‖x-zax (-1.274)‖+1/‖x-zax 1.274‖)
lemma adm_vn : Adm vn := ((adm_inv _).add (adm_inv _)).cm _
def VV (x : Cf n) := ∑ i, vn (x i)+(∑ i, ∑ j, 1/‖x i-x j‖)/2
lemma adm_VV : Adm (VV (n:=n)) := (Adm.sum _ adm_vn.ev).add ((Adm.sum _ fun i => Adm.sum _ (adm_ee i)).dv 2)
def ed (E : ℝ) (ψ : Cf n → ℝ) (x) := (∑ i, Gs ψ i x)/2+(VV x-E)*ψ x^2
lemma Test.ed {ψ : Cf n → ℝ} (h : Test ψ) (E) : Integrable (ed E ψ) :=
  ((integrable_finset_sum _ fun i _ => by simpa using h.Gs (.const 1) i).div_const 2).add ((adm_VV.sub (.const E)).i2 h)
def Low (σ : Fin n → Bool) (E) := ∀ ψ, Test ψ → Anti σ ψ → 0 ≤ ∫ x, ed E ψ x
lemma VV_rem (i : Fin (n+1)) (x : Cf (n+1)) : VV x = VV (fun j => x (i.succAbove j))+(vn (x i)+∑ j, 1/‖x i-x j‖) := by
  simp only [VV,Fin.sum_univ_succAbove _ i,Finset.sum_add_distrib,sub_self,norm_zero,norm_sub_rev (x (i.succAbove _)) (x i)]; /-> ⊢ vn (x i) + ∑ i_1, vn (x (i.succAbove i_1)) + (1 / 0 + ∑ i_1, 1 / ‖x i - x (i.succAbove i_1)‖ + (∑ x_1, 1 / ‖x i - x (i.succAbove x_1)‖ + ∑ x_1, ∑ i_1, 1 / ‖x (i.succAbove x_1) - x (i.succAbove i_1)‖)) / 2 = ∑ i_1, vn (x (i.succAbove i_1)) + (∑ x_1, ∑ i_1, 1 / ‖x (i.succAbove x_1) - x (i.succAbove i_1)‖) / 2 + (vn (x i) + (1 / 0 + ∑ i_1, 1 / ‖x i - x (i.succAbove i_1)‖)) -/ ring
def con (χ : Space → ℝ) (ψ : Cf (n+1) → ℝ) (i z) := ∫ y, χ y*ψ (ins i y z)
lemma con_l2 {χ : Space → ℝ} (hχ : MemLp χ 2) {ψ : Cf (n+1) → ℝ} (h : Test ψ) (i) : MemLp (con χ ψ i) 2 := by
  apply Continuous.memLp_of_hasCompactSupport
  --> ⊢ Continuous (con χ ψ i)
  · rw [←continuousOn_univ]
    --> ⊢ ContinuousOn (con χ ψ i) univ
    exact continuousOn_integral_bilinear_of_locally_integrable_of_compact_support (ContinuousLinearMap.mul ℝ ℝ) (f:=fun z y => ψ (ins i y z)) (h.k.image (continuous_apply i))
      (h.c.comp ((ins_cd i).continuous.comp continuous_swap)).continuousOn (fun z y _ hy => by_contra fun c => hy ⟨_,subset_tsupport _ c,by simp⟩) ((hχ.locallyIntegrable (by simp)).integrableOn_isCompact (h.k.image (continuous_apply i)))
  --> ⊢ HasCompactSupport (con χ ψ i)
  · refine .intro (h.k.image (f:=fun x j => x (i.succAbove j)) (by fun_prop)) fun z hz => ?_
    --> z : Cf n;  hz : z ∉ (fun x j => x (i.succAbove j)) '' tsupport ψ  ⊢ con χ ψ i z = 0
    have this (y : Space) : ψ (ins i y z)=0 := by_contra fun c => hz ⟨_,subset_tsupport _ c,by simp⟩
    simp [con,this]
lemma pauli1 {χ : Space → ℝ} (hχ : MemLp χ 2) {ψ : Cf (n+1) → ℝ} (h : Test ψ) {σ} (A : Anti σ ψ) (S : Finset (Fin (n+1))) (hS : ∀ i∈S, ∀ j∈S, σ i=σ j) :
    ∑ i∈S, ∫ z, con χ ψ i z^2 ≤ (∫ y, χ y^2)*∫ x, ψ x^2 := by
  let P (i) (x : Cf (n+1)) := χ (x i)*con χ ψ i fun j => x (i.succAbove j)
  have PP (i) : HI (fun x => P i x^2) ((∫ y, χ y^2)*∫ z, con χ ψ i z^2) :=
    (((HI.of hχ.integrable_sq).prod (.of (con_l2 hχ h i).integrable_sq)).mp (rem_mp i)).cg (fun x => mul_pow _ _ _) rfl
  have L (i) : MemLp (P i) 2 := (memLp_two_iff_integrable_sq ((hχ.1.comp_fst.mul (con_l2 hχ h i).1.comp_snd).comp_measurePreserving (rem_mp i))).2 (PP i).i
  have Pψ (i) : HI (fun x => P i x*ψ x) (∫ z, con χ ψ i z^2) := by
    have I : Integrable fun x => P i x*ψ x := (L i).integrable_mul h.l2
    refine ⟨I,?_⟩; rw [←((HI.of I).sl i).e]; congr 1; ext z
    --> z : Cf n  ⊢ ∫ (y : Space), P i (ins i y z) * ψ (ins i y z) = con χ ψ i z ^ 2
    simp only [P,ins_same,ins_ab,mul_right_comm _ (con χ ψ i z),integral_mul_const,sq]; /-> ⊢ (∫ (a : Space), χ a * ψ (ins i a z)) * con χ ψ i z = con χ ψ i z * con χ ψ i z -/ rfl
  have O (i) (hi : i∈S) (j) (hj : j∈S) : HI (fun x => P i x*P j x) (if i=j then (∫ y, χ y^2)*∫ z, con χ ψ i z^2 else 0) := by
    split_ifs with e
    --> e : i = j  ⊢ HI (fun x => P i x * P j x) ((∫ (y : Space), χ y ^ 2) * ∫ (z : Cf n), con χ ψ i z ^ 2)
    · subst e; /-> hj : i ∈ S  ⊢ HI (fun x => P i x * P i x) ((∫ (y : Space), χ y ^ 2) * ∫ (z : Cf n), con χ ψ i z ^ 2) -/ exact (PP i).cg (fun _ => by ring) rfl
    --> e : ¬i = j  ⊢ HI (fun x => P i x * P j x) 0
    have I : Integrable fun x => P i x*P j x := (L i).integrable_mul (L j)
    refine ⟨I,?_⟩; rw [←((HI.of I).sl i).e]; refine integral_eq_zero_of_ae (.of_forall fun z => ?_)
    --> z : Cf n  ⊢ (fun x => ∫ (y : Space), P i (ins i y x) * P j (ins i y x)) z = 0 z
    let F (p : Space×Space) := ψ (update (update (ins i 0 z) i p.1) j p.2)
    have an (y w) : F (y,w) = -F (w,y) := by
      simp only [F]; rw [←A i j e (hS i hi j hj)]; congr 1; funext k
      --> k : Fin (n + 1)
      --> ⊢ update (update (ins i 0 z) i y) j w k = (update (update (ins i 0 z) i w) j y ∘ ⇑(Equiv.swap i j)) k
      simp only [comp,update_apply,Equiv.swap_apply_def]; /-> ⊢ (if k = j then w else if k = i then y else ins i 0 z k) = if (if k = i then j else if k = j then i else k) = j then y else if (if k = i then j else if k = j then i else k) = i then w else ins i 0 z (if k = i then j else if k = j then i else k) -/ grind
    have cF : Continuous F := h.c.comp (by fun_prop)
    have kF : HasCompactSupport F := .intro (h.k.image (f:=fun x => (x i,x j)) (by fun_prop)) fun p hp => by_contra fun c => hp ⟨_,subset_tsupport ψ c,by simp [e]⟩
    have c2 : MemLp (fun p : Space×Space => χ p.1*χ p.2) 2 (volume.prod volume) := (memLp_two_iff_integrable_sq (hχ.1.comp_fst.mul hχ.1.comp_snd)).2 (by simpa [mul_pow] using hχ.integrable_sq.mul_prod hχ.integrable_sq)
    have sw := integral_integral_swap (f:=fun y w => χ y*χ w*F (y,w)) (c2.integrable_mul (cF.memLp_of_hasCompactSupport (p:=2) kF))
    --> sw : ∫ (x : Space), ∫ (y : Space), χ x * χ y * F (x, y) ∂volume ∂volume = ∫ (y : Space), ∫ (x : Space), χ x * χ y * F (x, y) ∂volume ∂volume
    have s2 : ∫ w, ∫ y, χ y*χ w*F (y,w) = -∫ y, ∫ w, χ y*χ w*F (y,w) := by
      simp only [←integral_neg]; congr 1; ext y; congr 1; ext w; rw [an]; /-> y w : Space  ⊢ χ w * χ y * -F (y, w) = -(χ y * χ w * F (y, w)) -/ ring
    have : ∀ y, P i (ins i y z)*P j (ins i y z) = con χ ψ i z*χ (ins i 0 z j)*∫ w, χ y*χ w*F (y,w) := by
      intro y
      --> y : Space
      have a (x : Cf (n+1)) : con χ ψ j (fun k => x (j.succAbove k)) = ∫ w, χ w*ψ (update x j w) := by
        unfold con; congr 1; ext w; congr 2; /-> w : Space  ⊢ (ins j w fun k => x (j.succAbove k)) = update x j w -/ exact Fin.insertNth_removeNth j w x
      have b : ins i y z j = ins i 0 z j := by rw [←ins_up i 0 y,update_of_ne (Ne.symm e)]
      simp only [P,a,b,F,ins_same,ins_ab,ins_up,mul_assoc,integral_const_mul]; /-> ⊢ χ y * ((con χ ψ i fun j => z j) * (χ (ins i 0 z j) * ∫ (w : Space), χ w * ψ (update (ins i y z) j w))) = con χ ψ i z * (χ (ins i 0 z j) * (χ y * ∫ (a : Space), χ a * ψ (update (ins i y z) j a))) -/ ring
    simp only [this,integral_const_mul]; /-> ⊢ con χ ψ i z * χ (ins i 0 z j) * ∫ (a : Space) (w : Space), χ a * χ w * F (a, w) = 0 z -/ exact mul_eq_zero_of_right _ (by linarith)
  have q (t : ℝ) := (((HI.sum S fun i hi => HI.sum S (O i hi)).add ((HI.sum S fun i _ => Pψ i).mul (2*t))).add ((HI.of h.i2).mul (t^2))).nn fun x => by
    --> t : ℝ;  x : Cf (n + 1)
    --> ⊢ 0 ≤ ∑ i ∈ S, ∑ i_1 ∈ S, P i x * P i_1 x + 2 * t * ∑ i ∈ S, P i x * ψ x + t ^ 2 * ψ x ^ 2
    rw [←Finset.sum_mul_sum,←Finset.sum_mul]; /-> ⊢ 0 ≤ (∑ i ∈ S, P i x) * ∑ j ∈ S, P j x + 2 * t * ((∑ i ∈ S, P i x) * ψ x) + t ^ 2 * ψ x ^ 2 -/ nlinarith [sq_nonneg (∑ i∈S, P i x+t*ψ x)]
  --> q : ∀ (t : ℝ), 0 ≤ ((∑ i ∈ S, ∑ i_1 ∈ S, if i = i_1 then (∫ (y : Space), χ y ^ 2) * ∫ (z : Cf n), con χ ψ i z ^ 2 else 0) + 2 * t * ∑ i ∈ S, ∫ (z : Cf n), con χ ψ i z ^ 2) + t ^ 2 * ∫ (x : Cf (n + 1)), ψ x ^ 2
  simp +contextual only [Finset.sum_ite_eq,if_true,←Finset.mul_sum] at q
  --> q : ∀ (t : ℝ), 0 ≤ (((∫ (y : Space), χ y ^ 2) * …) + 2 * t * ∑ i ∈ S, ∫ (z : Cf n), con χ ψ i z ^ 2) + t ^ 2 * ∫ (x : Cf (n + 1)), ψ x ^ 2
  generalize ∑ i∈S, ∫ z, con χ ψ i z^2 = a at q ⊢
  --> a : ℝ
  --> q : ∀ (t : ℝ), 0 ≤ (∫ (y : Space), χ y ^ 2) * a + 2 * t * a + t ^ 2 * ∫ (x : Cf (n + 1)), ψ x ^ 2
  --> ⊢ a ≤ (∫ (y : Space), χ y ^ 2) * ∫ (x : Cf (n + 1)), ψ x ^ 2
  have d := discrim_le_zero (a:=∫ x, ψ x^2) (b:=2*a) (c:=(∫ y, χ y^2)*a) fun t => by linarith [q t]
  --> d : discrim (∫ (x : Cf (n + 1)), ψ x ^ 2) (2 * a) ((∫ (y : Space), χ y ^ 2) * a) ≤ 0
  have p : 0 ≤ (∫ y, χ y^2)*∫ x, ψ x^2 := by positivity
  unfold discrim at d; by_contra! c; /-> d : (2 * a) ^ 2 - (4 * ∫ (x : Cf (n + 1)), ψ x ^ 2) * ((∫ (y : Space), χ y ^ 2) * a) ≤ 0;  c : (∫ (y : Space), χ y ^ 2) * ∫ (x : Cf (n + 1)), ψ x ^ 2 < a  ⊢ False -/ linarith [mul_pos (p.trans_lt c) (sub_pos.2 c)]
def OneB (m Q : Space → ℝ) (tr : ℝ) := ∃ (R : Finset ℕ) (χ : ℕ → Space → ℝ), (∀ k∈R, MemLp (χ k) 2) ∧ ∑ k∈R, ∫ y, χ k y^2 ≤ tr ∧
  ∀ u, Test u → 0 ≤ (∫ y, m y*gs u y/2+Q y*u y^2)+∑ k∈R, (∫ y, χ k y*u y)^2
lemma OneB.lift {m Q tr} (o : OneB m Q tr) (hm : Adm m) (hQ : Adm Q) {ψ : Cf (n+1) → ℝ} (h : Test ψ) {σ} (A : Anti σ ψ) {F a} (hF : HI F a)
    (le : ∀ x : Cf (n+1), (∀ i j, j≠i → x i≠x j) → (∑ i, m (x i)*Gs ψ i x)/2+(∑ i, Q (x i)+2*tr)*ψ x^2 ≤ F x) : 0≤a := by
  obtain ⟨R,χ,l,t,o⟩ := o
  --> R : Finset ℕ;  χ : ℕ → Space → ℝ;  l : ∀ k ∈ R, MemLp (χ k) 2 volume
  --> t : ∑ k ∈ R, ∫ (y : Space), χ k y ^ 2 ≤ tr
  --> o : ∀ (u : Space → ℝ), Test u → 0 ≤ (∫ (y : Space), m y * gs u y / 2 + Q y * u y ^ 2) + ∑ k ∈ R, (∫ (y : Space), χ k y * u y) ^ 2
  have I (i) := HI.of (f:=fun x => m (x i)*Gs ψ i x/2+Q (x i)*ψ x^2) (((h.Gs (hm.ev i) i).div_const 2).add ((hQ.ev i).i2 h))
  --> I : ∀ (i : Fin (n + 1)), HI (fun x => m (x i) * Gs ψ i x / 2 + Q (x i) * ψ x ^ 2) (∫ (x : Cf (n + 1)), m (x i) * Gs ψ i x / 2 + Q (x i) * ψ x ^ 2)
  have p := Finset.sum_nonneg (s:=.univ) fun i _ => (((I i).sl i).add (HI.sum R fun k hk => .of (con_l2 (l k hk) h i).integrable_sq)).nn fun z => by
    --> i : Fin (n + 1);  x✝ : i ∈ Finset.univ;  z : Cf n
    --> ⊢ 0 ≤ (∫ (y : Space), m (ins i y z i) * Gs ψ i (ins i y z) / 2 + Q (ins i y z i) * ψ (ins i y z) ^ 2) + ∑ i_1 ∈ R, con (χ i_1) ψ i z ^ 2
    simpa only [gs_sl h,ins_same,con] using o _ (h.sl i z)
  --> p : 0 ≤ ∑ i, ((∫ (x : Cf (n + 1)), m (x i) * Gs ψ i x / 2 + Q (x i) * ψ x ^ 2) + ∑ i_1 ∈ R, ∫ (x : Cf n), con (χ i_1) ψ i x ^ 2)
  rw [Finset.sum_add_distrib,Finset.sum_comm] at p
  --> p : 0 ≤ (∑ x, ∫ (x_1 : Cf (n + 1)), m (x_1 x) * Gs ψ x x_1 / 2 + Q (x_1 x) * ψ x_1 ^ 2) + ∑ y ∈ R, ∑ x, ∫ (x_1 : Cf n), con (χ y) ψ x x_1 ^ 2
  have q : ∑ k∈R, ∑ i, ∫ z, con (χ k) ψ i z^2 ≤ ∑ k∈R, (∫ y, χ k y^2)*(2*∫ x, ψ x^2) := Finset.sum_le_sum fun k hk => by
    --> k : ℕ;  hk : k ∈ R
    --> ⊢ ∑ i, ∫ (z : Cf n), con (χ k) ψ i z ^ 2 ≤ (∫ (y : Space), χ k y ^ 2) * (2 * ∫ (x : Cf (n + 1)), ψ x ^ 2)
    rw [←Finset.sum_filter_add_sum_filter_not _ (fun i => σ i=true)]
    --> ⊢ (∑ x with σ x = true, ∫ (z : Cf n), con (χ k) ψ x z ^ 2) + ∑ x with ¬σ x = true, ∫ (z : Cf n), con (χ k) ψ x z ^ 2 ≤ …
    linarith [pauli1 (l k hk) h A {i | σ i=true} (by simp +contextual),pauli1 (l k hk) h A {i | ¬σ i=true} (by simp +contextual)]
  rw [←Finset.sum_mul] at q
  --> q : … ≤ (∑ i ∈ R, ∫ (y : Space), χ i y ^ 2) * (2 * ∫ (x : Cf (n + 1)), ψ x ^ 2)
  have J := (HI.sum .univ fun i _ => I i).add ((HI.of h.i2).mul (2*tr))
  --> J : HI (fun x => ∑ i, (m (x i) * Gs ψ i x / 2 + Q (x i) * ψ x ^ 2) + 2 * tr * ψ x ^ 2) ((∑ i, ∫ (x : Cf (n + 1)), m (x i) * Gs ψ i x / 2 + Q (x i) * ψ x ^ 2) + 2 * tr * ∫ (x : Cf (n + 1)), ψ x ^ 2)
  have r := integral_mono_ae J.i hF.i (ae_inj.mono fun x hx => by
    --> x : Cf (n + 1);  hx : ∀ (i j : Fin (n + 1)), j ≠ i → x i ≠ x j
    --> ⊢ (fun x => ∑ i, (m (x i) * Gs ψ i x / 2 + Q (x i) * ψ x ^ 2) + 2 * tr * ψ x ^ 2) x ≤ F x
    simp only [Finset.sum_add_distrib,←Finset.sum_div,←Finset.sum_mul]; /-> ⊢ (∑ i, m (x i) * Gs ψ i x) / 2 + (∑ i, Q (x i)) * ψ x ^ 2 + 2 * tr * ψ x ^ 2 ≤ F x -/ linarith [le x hx])
  --> r : ∫ (x : Cf (n + 1)), ∑ i, (m (x i) * Gs ψ i x / 2 + Q (x i) * ψ x ^ 2) + 2 * tr * ψ x ^ 2 ≤ ∫ (x : Cf (n + 1)), F x
  rw [J.e,hF.e] at r
  --> r : (∑ i, ∫ (x : Cf (n + 1)), m (x i) * Gs ψ i x / 2 + Q (x i) * ψ x ^ 2) + 2 * tr * ∫ (x : Cf (n + 1)), ψ x ^ 2 ≤ a
  linarith [mul_le_mul_of_nonneg_right t (show 0≤∫ x, ψ x^2 by positivity)]
end
noncomputable section
open MeasureTheory Set Real Function
variable {n : ℕ}
lemma perm_mp (g : Equiv.Perm (Fin n)) : MeasurePreserving fun x : Cf n => x∘g :=
  (volume_measurePreserving_piCongrLeft (fun _ => Space) g).symm
lemma Test.perm {ψ : Cf n → ℝ} (h : Test ψ) (g : Equiv.Perm (Fin n)) (c : ℝ) : Test fun x : Cf n => c*ψ (x∘g) :=
  ⟨contDiff_const.mul (h.s.comp (by unfold comp; fun_prop)),.intro (h.k.image (f:=fun x j => x (g.symm j)) (by fun_prop)) fun x hx => mul_eq_zero_of_right _ (by_contra fun c => hx ⟨_,subset_tsupport _ c,by simp⟩)⟩
lemma ed_perm {ψ : Cf n → ℝ} (h : Test ψ) (g : Equiv.Perm (Fin n)) (c E x) : ed E (fun x => c*ψ (x∘g)) x = c^2*ed E ψ (x∘g) := by
  have a (i k) : DD (fun x => c*ψ (x∘g)) (g i) k x = c*DD ψ i k (x∘g) := fd_eq (h.perm g c).d h.d c fun t => by
    --> i : Fin n;  k : Fin 3;  t : ℝ
    --> ⊢ c * ψ ((x + t • Pi.single (g i) (EuclideanSpace.single k 1)) ∘ ⇑g) = c * ψ (x ∘ ⇑g + t • Pi.single i (EuclideanSpace.single k 1))
    congr 2; funext j; /-> j : Fin n  ⊢ ((x + t • Pi.single (g i) (EuclideanSpace.single k 1)) ∘ ⇑g) j = (x ∘ ⇑g + t • Pi.single i (EuclideanSpace.single k 1)) j -/ simp [Pi.single_apply]
  have b : VV (x∘g) = VV x := by
    unfold VV; congr 1; /-> ⊢ ∑ i, vn ((x ∘ ⇑g) i) = ∑ i, vn (x i) -/ exact Equiv.sum_comp g fun i => vn (x i)
    --> ⊢ (∑ i, ∑ j, 1 / ‖(x ∘ ⇑g) i - (x ∘ ⇑g) j‖) / 2 = (∑ i, ∑ j, 1 / ‖x i - x j‖) / 2
    congr 1; /-> ⊢ ∑ i, ∑ j, 1 / ‖(x ∘ ⇑g) i - (x ∘ ⇑g) j‖ = ∑ i, ∑ j, 1 / ‖x i - x j‖ -/ exact Fintype.sum_equiv g _ _ fun i => Fintype.sum_equiv g _ _ fun j => rfl
  unfold ed; rw [←Equiv.sum_comp g]; simp only [Gs,a,b,mul_pow,←Finset.mul_sum]; /-> ⊢ (c ^ 2 * ∑ i, ∑ i_1, DD ψ i i_1 (x ∘ ⇑g) ^ 2) / 2 + (VV x - E) * (c ^ 2 * ψ (x ∘ ⇑g) ^ 2) = c ^ 2 * ((∑ i, ∑ k, DD ψ i k (x ∘ ⇑g) ^ 2) / 2 + (VV x - E) * ψ (x ∘ ⇑g) ^ 2) -/ ring
lemma sum_sq_disj {ι} (s : Finset ι) (f : ι → ℝ) (h : ∀ i j, f i≠0 → f j≠0 → i=j) : (∑ i∈s, f i)^2=∑ i∈s, f i^2 := by
  simp only [sq,Finset.sum_mul_sum]; refine Finset.sum_congr rfl fun i hi => Finset.sum_eq_single_of_mem i hi fun j _ e => ?_
  by_contra c; exact e (h _ _ (right_ne_zero_of_mul c) (left_ne_zero_of_mul c))
lemma DD_sum {ι} (s : Finset ι) (T : ι → Cf n → ℝ) (h : ∀ j, Differentiable ℝ (T j)) (i k x) : DD (fun x => ∑ j∈s, T j x) i k x = ∑ j∈s, DD (T j) i k x := by
  unfold DD; rw [fderiv_fun_sum fun j _ => h j x]; /-> ⊢ (∑ i ∈ s, fderiv ℝ (T i) x) (Pi.single i (EuclideanSpace.single k 1)) = ∑ j ∈ s, (fderiv ℝ (T j) x) (Pi.single i (EuclideanSpace.single k 1)) -/ simp
lemma Low.sep {σ : Fin n → Bool} {E} (L : Low σ E) (i) {T} (h : Test T)
    (A : ∀ a b, a≠i → b≠i → a≠b → σ a=σ b → ∀ x : Cf n, T (x∘Equiv.swap a b) = -T x) (S : ∀ x∈tsupport T, ∀ j, j≠i → ‖x j‖<‖x i‖) : 0 ≤ ∫ x, ed E T x := by
  let s : Finset (Fin n) := {j | σ j=σ i}
  let U (j) (x : Cf n) := (if j=i then 1 else -1)*T (x∘Equiv.swap i j)
  have t (j) : Test (U j) := h.perm _ _
  have su (j x) (hx : x∈tsupport (U j)) (k) (e : k≠j) : ‖x k‖<‖x j‖ := by
    have : x∘Equiv.swap i j ∈ tsupport T := closure_minimal (t:=(fun x : Cf n => x∘Equiv.swap i j)⁻¹' tsupport T) (fun x hx => subset_tsupport T (right_ne_zero_of_mul hx)) ((isClosed_tsupport T).preimage (by unfold comp; fun_prop)) hx
    simpa using S _ this (Equiv.swap i j k) (by grind)
  have dj (x j k) (a : x∈tsupport (U j)) (b : x∈tsupport (U k)) : j=k := by_contra fun e => (su j x a k (Ne.symm e)).not_gt (su k x b j e)
  have a1 (a) (e : a≠i) (sa : σ a=σ i) (x : Cf n) : ∑ j∈s, U j (x∘Equiv.swap i a) = -∑ j∈s, U j x := by
    rw [←Finset.sum_neg_distrib]; refine Finset.sum_equiv (Equiv.swap i a) (by intro j; simp only [s,Finset.mem_filter,Finset.mem_univ,true_and]; grind) fun j hj => ?_
    --> j : Fin n;  hj : j ∈ s  ⊢ U j (x ∘ ⇑(Equiv.swap i a)) = -U ((Equiv.swap i a) j) x
    by_cases ji : j=i
    --> ji : j = i
    · simp [U,ji,e]
    --> ji : ¬j = i
    by_cases ja : j=a
    --> ja : j = a
    · simp [U,ja,e,comp_def]
    --> ja : ¬j = a
    rw [Equiv.swap_apply_of_ne_of_ne ji ja]; simp only [U,if_neg ji]
    --> ⊢ -1 * T ((x ∘ ⇑(Equiv.swap i a)) ∘ ⇑(Equiv.swap i j)) = -(-1 * T (x ∘ ⇑(Equiv.swap i j)))
    rw [←mul_neg,←A j a ji e ja (by rw [sa]; simpa [s] using hj)]; congr 2; funext k; simp only [comp]; congr 1; /-> k : Fin n  ⊢ (Equiv.swap i a) ((Equiv.swap i j) k) = (Equiv.swap i j) ((Equiv.swap j a) k) -/ grind
  have p := L (fun x => ∑ j∈s, U j x) ⟨ContDiff.sum fun j _ => (t j).s,.intro (isCompact_iUnion fun j => (t j).k) fun x hx => Finset.sum_eq_zero fun j _ => image_eq_zero_of_notMem_tsupport fun c => hx (mem_iUnion.2 ⟨j,c⟩)⟩ (by
    --> ⊢ Anti σ fun x => ∑ j ∈ s, U j x
    intro a b e sa x
    --> a b : Fin n;  e : a ≠ b;  sa : σ a = σ b;  x : Fin n → Space
    --> ⊢ (fun x => ∑ j ∈ s, U j x) (x ∘ ⇑(Equiv.swap a b)) = -(fun x => ∑ j ∈ s, U j x) x
    by_cases ai : a=i
    --> ai : a = i
    · subst ai; /-> A : ∀ (a_1 b : Fin n), a_1 ≠ a → b ≠ a → a_1 ≠ b → σ a_1 = σ b → ∀ (x : Cf n), T (x ∘ ⇑(Equiv.swap a_1 b)) = -T x;  S : ∀ x ∈ tsupport T, ∀ (j : Fin n), j ≠ a → ‖x j‖ < ‖x a‖;  a1 : ∀ (a_1 : Fin n), a_1 ≠ a → σ a_1 = σ a → ∀ (x : Cf n), ∑ j ∈ s, U j (x ∘ ⇑(Equiv.swap a a_1)) = -∑ j ∈ s, U j x -/ exact a1 b e.symm sa.symm x
    --> ai : ¬a = i
    by_cases bi : b=i
    --> bi : b = i
    · subst bi; rw [Equiv.swap_comm]; /-> A : ∀ (a b_1 : Fin n), a ≠ b → b_1 ≠ b → a ≠ b_1 → σ a = σ b_1 → ∀ (x : Cf n), T (x ∘ ⇑(Equiv.swap a b_1)) = -T x;  S : ∀ x ∈ tsupport T, ∀ (j : Fin n), j ≠ b → ‖x j‖ < ‖x b‖;  a1 : ∀ (a : Fin n), a ≠ b → σ a = σ b → ∀ (x : Cf n), ∑ j ∈ s, U j (x ∘ ⇑(Equiv.swap b a)) = -∑ j ∈ s, U j x;  ai : ¬a = b  ⊢ (fun x => ∑ j ∈ s, U j x) (x ∘ ⇑(Equiv.swap b a)) = -(fun x => ∑ j ∈ s, U j x) x -/ exact a1 a e sa x
    --> bi : ¬b = i
    dsimp only; rw [←Finset.sum_neg_distrib]; refine Finset.sum_equiv (Equiv.swap a b) (by intro j; simp only [s,Finset.mem_filter,Finset.mem_univ,true_and]; grind) fun j hj => ?_
    --> j : Fin n;  hj : j ∈ s  ⊢ U j (x ∘ ⇑(Equiv.swap a b)) = -U ((Equiv.swap a b) j) x
    simp only [U,show Equiv.swap a b j=i ↔ j=i by grind]
    --> ⊢ (if j = i then 1 else -1) * T ((x ∘ ⇑(Equiv.swap a b)) ∘ ⇑(Equiv.swap i j)) = -((if j = i then 1 else -1) * T (x ∘ ⇑(Equiv.swap i ((Equiv.swap a b) j))))
    rw [←mul_neg,←A a b ai bi e sa]; congr 2; funext k; simp only [comp]; congr 1
    --> k : Fin n
    --> ⊢ (Equiv.swap a b) ((Equiv.swap i j) k) = (Equiv.swap i ((Equiv.swap a b) j)) ((Equiv.swap a b) k)
    rw [←(Equiv.swap a b).injective.swap_apply,Equiv.swap_apply_of_ne_of_ne (Ne.symm ai) (Ne.symm bi)])
  --> p : 0 ≤ ∫ (x : Cf n), ed E (fun x => ∑ j ∈ s, U j x) x
  have I := (HI.sum s fun j _ => (HI.of (h.ed E)).mp (perm_mp (Equiv.swap i j))).cg (g:=ed E fun x => ∑ j∈s, U j x) (fun x => by
    --> x : Cf n  ⊢ ed E (fun x => ∑ j ∈ s, U j x) x = ∑ i_1 ∈ s, ed E T (x ∘ ⇑(Equiv.swap i i_1))
    have a (j) : ed E T (x∘Equiv.swap i j) = ed E (U j) x := by simp only [U]; rw [ed_perm h]; /-> ⊢ ed E T (x ∘ ⇑(Equiv.swap i j)) = (if j = i then 1 else -1) ^ 2 * ed E T (x ∘ ⇑(Equiv.swap i j)) -/ split_ifs <;> simp
    have b (a k) := sum_sq_disj s (fun j => DD (U j) a k x) fun j l c d => dj x j l (tsupport_fderiv_apply_subset ℝ _ (subset_tsupport _ c)) (tsupport_fderiv_apply_subset ℝ _ (subset_tsupport _ d))
    --> b : ∀ (a : Fin n) (k : Fin 3), (∑ i ∈ s, DD (U i) a k x) ^ 2 = ∑ i ∈ s, DD (U i) a k x ^ 2
    have c := sum_sq_disj s (fun j => U j x) fun j l c d => dj x j l (subset_tsupport _ c) (subset_tsupport _ d)
    --> c : (∑ i ∈ s, U i x) ^ 2 = ∑ i ∈ s, U i x ^ 2
    simp only [a]; simp only [ed,Gs,DD_sum s U fun j => (t j).d,b,c,Finset.sum_add_distrib,←Finset.sum_div,←Finset.mul_sum]
    --> ⊢ (∑ i, ∑ x_1, ∑ i_1 ∈ s, DD (U i_1) i x_1 x ^ 2) / 2 + (VV x - E) * ∑ i ∈ s, U i x ^ 2 = (∑ i ∈ s, ∑ i_1, ∑ k, DD (U i) i_1 k x ^ 2) / 2 + (VV x - E) * ∑ i ∈ s, U i x ^ 2
    congr 2; rw [Finset.sum_comm (s:=s)]; exact Finset.sum_congr rfl fun _ _ => Finset.sum_comm) rfl
  --> I : HI (ed E fun x => ∑ j ∈ s, U j x) (∑ i ∈ s, ∫ (x : Cf n), ed E T x)
  rw [I.e,Finset.sum_const,nsmul_eq_mul] at p
  --> p : 0 ≤ ↑s.card * ∫ (x : Cf n), ed E T x
  exact nonneg_of_mul_nonneg_right p (Nat.cast_pos.2 (Finset.card_pos.2 ⟨i,by simp [s]⟩))
lemma farbump (R : ℝ) {ε : ℝ} (e : 0 < ε) : ∃ u : Space → ℝ, Test u ∧ (0<∫ y, u y^2) ∧ (∫ y, gs u y) ≤ ε*∫ y, u y^2 ∧ ∀ y, u y≠0 → R≤‖y‖ := by
  obtain ⟨c,hc⟩ := exists_norm_eq Space (show (0:ℝ)≤3 by norm_num)
  --> c : Space;  hc : ‖c‖ = 3
  let b : ContDiffBump c := ⟨1,2,one_pos,one_lt_two⟩
  have h : Test (b : Space → ℝ) := ⟨b.contDiff,b.hasCompactSupport⟩
  have p : 0<∫ y, b y^2 := integral_pos_of_integrable_nonneg_nonzero (x:=c) (h.c.pow 2) h.i2 (fun _ => sq_nonneg _) (by rw [b.one_of_mem_closedBall (by simp [b])]; /-> ⊢ 1 ^ 2 ≠ 0 -/ simp)
  have e1 : ∀ᶠ t in nhds (0:ℝ), t^2*(∫ y, gs b y) < ε*∫ y, b y^2 := ContinuousAt.eventually_lt (by fun_prop) (by fun_prop) (by simpa using mul_pos e p)
  have e2 : ∀ᶠ t in nhds (0:ℝ), t*R<1 := ContinuousAt.eventually_lt (by fun_prop) (by fun_prop) (by simp)
  obtain ⟨t,t0,t1,t2⟩ := (e1.and e2).exists_gt
  --> t : ℝ;  t0 : 0 < t;  t1 : t ^ 2 * ∫ (y : Space), gs (↑b) y < ε * ∫ (y : Space), ↑b y ^ 2
  --> t2 : t * R < 1
  have k : Test fun y : Space => b (t•y) := ⟨h.s.comp (by fun_prop),h.k.comp_smul t0.ne'⟩
  have g (y) : gs (fun y => b (t•y)) y = t^2*gs b (t•y) := by
    have this (j) : pd (fun y => b (t•y)) j y = t*pd b j (t•y) := by simp [pd,fderiv_comp_smul]
    simp only [gs,this,mul_pow,Finset.mul_sum]
  have s (f : Space → ℝ) : ∫ y, f (t•y) = (t^3)⁻¹*∫ y, f y := by simpa using Measure.integral_comp_smul_of_nonneg volume f t (hR:=t0.le)
  refine ⟨_,k,?_,?_,fun y hy => ?_⟩
  --> ⊢ 0 < ∫ (y : Space), ↑b (t • y) ^ 2
  · rw [s fun y => b y^2]; /-> ⊢ 0 < (t ^ 3)⁻¹ * ∫ (y : Space), ↑b y ^ 2 -/ positivity
  --> ⊢ ∫ (y : Space), gs (fun y => ↑b (t • y)) y ≤ ε * ∫ (y : Space), ↑b (t • y) ^ 2
  · simp only [g,integral_const_mul]; rw [s fun y => b y^2,s]; /-> ⊢ t ^ 2 * ((t ^ 3)⁻¹ * ∫ (y : Space), gs (↑b) y) ≤ ε * ((t ^ 3)⁻¹ * ∫ (y : Space), ↑b y ^ 2) -/ linarith [mul_lt_mul_of_pos_left t1 (show 0<(t^3)⁻¹ by positivity)]
  --> y : Space;  hy : ↑b (t • y) ≠ 0
  · have a : dist (t•y) c<2 := not_le.1 fun c => hy (b.zero_of_le_dist c)
    rw [dist_comm,dist_eq_norm] at a
    --> a : ‖c - t • y‖ < 2
    have := norm_sub_norm_le c (t•y); rw [norm_smul,norm_of_nonneg t0.le] at this; /-> this : ‖c‖ - t * ‖y‖ ≤ ‖c - t • y‖ -/ nlinarith
lemma Low.rem {σ : Fin (n+1) → Bool} {E} (L : Low σ E) (i : Fin (n+1)) : Low (fun j => σ (i.succAbove j)) E := by
  intro ψ h A
  --> ψ : Cf n → ℝ;  h : Test ψ;  A : Anti (fun j => σ (i.succAbove j)) ψ  ⊢ 0 ≤ ∫ (x : Cf n), ed E ψ x
  suffices H : ∀ ε>0, 0 ≤ (∫ x, ed E ψ x)+ε*((n+1/2)*∫ x, ψ x^2) by
    --> H : ∀ ε > 0, 0 ≤ (∫ (x : Cf n), ed E ψ x) + ε * ((↑n + 1 / 2) * ∫ (x : Cf n), ψ x ^ 2)
    by_contra! c
    --> c : ∫ (x : Cf n), ed E ψ x < 0  ⊢ False
    obtain ⟨t,a,b⟩ := (ContinuousAt.eventually_lt (x₀:=(0:ℝ)) (f:=fun ε => (∫ x, ed E ψ x)+ε*((n+1/2)*∫ x, ψ x^2)) (g:=fun _ => 0) (by fun_prop) (by fun_prop) (by simpa using c)).exists_gt
    --> t : ℝ;  a : 0 < t;  b : (∫ (x : Cf n), ed E ψ x) + t * ((↑n + 1 / 2) * ∫ (x : Cf n), ψ x ^ 2) < 0
    exact (H t a).not_gt b
  intro ε e
  --> ε : ℝ;  e : ε > 0
  obtain ⟨R,hR⟩ := h.k.isCompact.isBounded.exists_norm_le
  --> R : ℝ;  hR : ∀ x ∈ tsupport ψ, ‖x‖ ≤ R
  obtain ⟨u,k,p,q,r⟩ := farbump (R+1/ε) e
  --> u : Space → ℝ;  k : Test u;  p : 0 < ∫ (y : Space), u y ^ 2
  --> q : ∫ (y : Space), gs u y ≤ ε * ∫ (y : Space), u y ^ 2;  r : ∀ (y : Space), u y ≠ 0 → R + 1 / ε ≤ ‖y‖
  let T (x : Cf (n+1)) := u (x i)*ψ fun j => x (i.succAbove j)
  have t : Test T := ⟨(k.s.comp (by fun_prop)).mul (h.s.comp (by fun_prop)),.intro ((k.k.isCompact.prod h.k).image (ins_cd i).continuous) fun x hx => by_contra fun c => hx ⟨(x i,fun j => x (i.succAbove j)),⟨subset_tsupport _ (left_ne_zero_of_mul c),subset_tsupport _ (right_ne_zero_of_mul c)⟩,Fin.insertNth_self_removeNth i x⟩⟩
  have S (j) : tsupport T ⊆ {x | ‖x (i.succAbove j)‖+1/ε ≤ ‖x i‖} := closure_minimal (fun x c => by
    --> j : Fin n;  x : Cf (n + 1);  c : x ∈ support T  ⊢ x ∈ {x | ‖x (i.succAbove j)‖ + 1 / ε ≤ ‖x i‖}
    have a := r _ (left_ne_zero_of_mul c)
    --> a : R + 1 / ε ≤ ‖x i‖
    have b := (norm_le_pi_norm _ j).trans (hR _ (subset_tsupport _ (right_ne_zero_of_mul c)))
    --> b : ‖x (i.succAbove j)‖ ≤ R
    simp only [mem_setOf_eq]; linarith) (isClosed_le (by fun_prop) (by fun_prop))
  have ie : 0<1/ε := by positivity
  have P := L.sep i t (by
    --> ⊢ ∀ (a b : Fin (n + 1)), a ≠ i → b ≠ i → a ≠ b → σ a = σ b → ∀ (x : Cf (n + 1)), T (x ∘ ⇑(Equiv.swap a b)) = -T x
    intro a b ai bi ab s x
    --> a b : Fin (n + 1);  ai : a ≠ i;  bi : b ≠ i;  ab : a ≠ b;  s : σ a = σ b;  x : Cf (n + 1)
    obtain ⟨a,rfl⟩ := Fin.exists_succAbove_eq ai
    --> a : Fin n;  ai : i.succAbove a ≠ i;  ab : i.succAbove a ≠ b;  s : σ (i.succAbove a) = σ b
    --> ⊢ T (x ∘ ⇑(Equiv.swap (i.succAbove a) b)) = -T x
    obtain ⟨b,rfl⟩ := Fin.exists_succAbove_eq bi
    --> b : Fin n;  bi : i.succAbove b ≠ i;  ab : i.succAbove a ≠ i.succAbove b
    --> s : σ (i.succAbove a) = σ (i.succAbove b)
    --> ⊢ T (x ∘ ⇑(Equiv.swap (i.succAbove a) (i.succAbove b))) = -T x
    simp only [T]; rw [←mul_neg,←A a b (by rintro rfl; exact ab rfl) s]
    --> ⊢ (u (… i) * ψ fun j => (x ∘ ⇑(Equiv.swap (i.succAbove a) (i.succAbove b))) (i.succAbove j)) = u (x i) * ψ ((fun j => x (i.succAbove j)) ∘ ⇑(Equiv.swap a b))
    simp only [comp_def,Equiv.swap_apply_of_ne_of_ne ai.symm bi.symm,Fin.succAbove_right_injective.swap_apply]) (by
    --> ⊢ ∀ x ∈ tsupport T, ∀ (j : Fin (n + 1)), j ≠ i → ‖x j‖ < ‖x i‖
    intro x hx j ji; obtain ⟨j,rfl⟩ := Fin.exists_succAbove_eq ji
    --> x : Fin (n + 1) → Space;  hx : x ∈ tsupport T;  j : Fin n;  ji : i.succAbove j ≠ i
    --> ⊢ ‖x (i.succAbove j)‖ < ‖x i‖
    linarith [(S j hx).out])
  --> P : 0 ≤ ∫ (x : Cf (n + 1)), ed E T x
  have G : HI (gs u) _ := .of (by simpa using k.gs (.const 1))
  --> G : HI (gs u) (∫ (x : Space), gs u x)
  have Q := (HI.of (t.ed E)).le ((((HI.of k.i2).prod (.of (h.ed E))).add (((G.mul (1/2)).add ((HI.of k.i2).mul (n*ε))).prod (.of h.i2))).mp (rem_mp i)) fun x => by
    --> x : Cf (n + 1)
    --> ⊢ ed E T x ≤ u (x i, fun j => x (i.succAbove j)).1 ^ 2 * ed E ψ (x i, fun j => x (i.succAbove j)).2 + (1 / 2 * gs u (x i, fun j => x (i.succAbove j)).1 + ↑n * ε * u (x i, fun j => x (i.succAbove j)).1 ^ 2) * ψ (x i, fun j => x (i.succAbove j)).2 ^ 2
    have a (l) : DD T i l x = ψ (fun j => x (i.succAbove j))*pd u l (x i) := fd_eq t.d k.d _ fun t => by simp [T,mul_comm]
    have b (j l) : DD T (i.succAbove j) l x = u (x i)*DD ψ j l (fun j => x (i.succAbove j)) := fd_eq t.d h.d _ fun t => by
      --> j : Fin n;  l : Fin 3;  t : ℝ
      --> ⊢ T (x + t • Pi.single (i.succAbove j) (EuclideanSpace.single l 1)) = u (x i) * ψ ((fun j => x (i.succAbove j)) + t • Pi.single j (EuclideanSpace.single l 1))
      simp only [T]; congr 2; simp; funext m; /-> m : Fin n  ⊢ … (i.succAbove m) = … m -/ simp [Pi.single_apply]
    have c : (vn (x i)+∑ j, 1/‖x i-x j‖)*T x^2 ≤ n*ε*T x^2 := by
      by_cases z : T x=0; /-> z : T x = 0 -/ simp [z]
      --> z : ¬T x = 0
      refine mul_le_mul_of_nonneg_right ?_ (sq_nonneg _)
      --> ⊢ vn (x i) + ∑ j, 1 / ‖x i - x j‖ ≤ ↑n * ε
      have v : vn (x i)≤0 := mul_nonpos_of_nonpos_of_nonneg (by norm_num) (by positivity)
      have w : ∑ j, 1/‖x i-x (i.succAbove j)‖ ≤ ∑ j : Fin n, 1/(1/ε) := Finset.sum_le_sum fun j _ => one_div_le_one_div_of_le ie (by linarith [(S j (subset_tsupport _ z)).out,norm_sub_norm_le (x i) (x (i.succAbove j))])
      rw [Fin.sum_univ_succAbove _ i]; simp at w ⊢; /-> w : ∑ x_1, ‖x i - x (i.succAbove x_1)‖⁻¹ ≤ ↑n * ε  ⊢ vn (x i) + ∑ x_1, ‖x i - x (i.succAbove x_1)‖⁻¹ ≤ ↑n * ε -/ linarith
    simp only [ed]; rw [VV_rem i x,Fin.sum_univ_succAbove _ i]; simp only [Gs,gs,a,b]
    simp only [T,mul_pow,←Finset.mul_sum] at c ⊢; /-> c : (vn (x i) + ∑ j, 1 / ‖x i - x j‖) * (u (x i) ^ 2 * (ψ fun j => x (i.succAbove j)) ^ 2) ≤ ↑n * ε * (u (x i) ^ 2 * (ψ fun j => x (i.succAbove j)) ^ 2)  ⊢ (long) -/ linarith
  --> Q : ∫ (x : Cf (n + 1)), ed E T x ≤ ((∫ (x : Space), u x ^ 2) * ∫ (x : Cf n), ed E ψ x) + ((1 / 2 * ∫ (x : Space), gs u x) + ↑n * ε * ∫ (x : Space), u x ^ 2) * ∫ (x : Cf n), ψ x ^ 2
  refine nonneg_of_mul_nonneg_right ?_ p
  --> ⊢ 0 ≤ (∫ (y : Space), u y ^ 2) * ((∫ (x : Cf n), ed E ψ x) + ε * ((↑n + 1 / 2) * ∫ (x : Cf n), ψ x ^ 2))
  linarith [mul_le_mul_of_nonneg_right q (show 0≤∫ x, ψ x^2 by positivity)]
end
noncomputable section
open MeasureTheory Real Function Finset
variable {n : ℕ}
lemma Low.ext {σ : Fin n → Bool} {E} (L : Low σ E) {ψ : Cf n → ℝ} (s : ContDiff ℝ (⊤ : ℕ∞) ψ) (A : Anti σ ψ) (i0 : Integrable fun x => ψ x^2) (i1 : ∀ i, Integrable (Gs ψ i)) (i2 : Integrable fun x => (VV x-E)*ψ x^2) : 0 ≤ ∫ x, ed E ψ x := by
  obtain ⟨b,h,b0,bl,bs⟩ : ∃ b : Cf n → ℝ, Test b ∧ b 0=1 ∧ (∀ x, b x^2≤1) ∧ ∀ x (g : Equiv.Perm (Fin n)), b (x∘g)=b x := by
    let b : ContDiffBump (0 : Space) := ⟨1,2,one_pos,one_lt_two⟩
    refine ⟨fun x => ∏ i, b (x i),⟨contDiff_prod fun i _ => b.contDiff.comp (by fun_prop),.intro (isCompact_univ_pi fun _ => b.hasCompactSupport) fun x hx => by_contra fun c => hx fun i _ => subset_tsupport _ (prod_ne_zero_iff.1 c i (mem_univ _))⟩,prod_eq_one fun _ _ => b.one_of_mem_closedBall (by simp [b]),fun x => pow_le_one₀ (prod_nonneg fun _ _ => b.nonneg) (prod_le_one (fun _ _ => b.nonneg) fun _ _ => b.le_one),fun x g => Equiv.prod_comp g fun i => b (x i)⟩
  choose C hC using fun (i : Fin n) (k : Fin 3) => (h.fd (Pi.single i (EuclideanSpace.single k 1))).c.bounded_above_of_compact_support (h.fd _).k
  --> C : Fin n → Fin 3 → ℝ
  --> hC : ∀ (i : Fin n) (k : Fin 3) (x : Cf n), ‖(fderiv ℝ b x) (Pi.single i (EuclideanSpace.single k 1))‖ ≤ C i k
  have d (t : ℝ) (i k x) : DD (fun x => b (t•x)*ψ x) i k x = b (t•x)*DD ψ i k x+ψ x*(t*DD b i k (t•x)) := by
    unfold DD; rw [fderiv_fun_mul (by have := h.d; fun_prop) (s.differentiable (by simp) x)]; /-> ⊢ (b (t • x) • fderiv ℝ ψ x + ψ x • fderiv ℝ (fun x => b (t • x)) x) (Pi.single i (EuclideanSpace.single k 1)) = b (t • x) * (fderiv ℝ ψ x) (Pi.single i (EuclideanSpace.single k 1)) + ψ x * (t * (fderiv ℝ b (t • x)) (Pi.single i (EuclideanSpace.single k 1))) -/ simp [fderiv_comp_smul]
  have T (t : ℝ) (p : 0 < t) : Test fun x => b (t•x)*ψ x := ⟨(h.s.comp (by fun_prop)).mul s,(h.k.comp_smul p.ne').mul_right⟩
  have ev : ∀ᶠ t in nhdsWithin (0:ℝ) (Set.Ioi 0), 0 < t ∧ t < 1 := Ioo_mem_nhdsGT one_pos
  refine ge_of_tendsto (tendsto_integral_filter_of_dominated_convergence (F:=fun t : ℝ => ed E fun x => b (t•x)*ψ x) (fun x => (∑ i, (2*Gs ψ i x+2*ψ x^2*∑ k, C i k^2))/2+|(VV x-E)*ψ x^2|) (ev.mono fun t p => ((T t p.1).ed E).1) (ev.mono fun t p => .of_forall fun x => ?_) ?_ (.of_forall fun x => ?_)) (ev.mono fun t p => L _ (T t p.1) ?_)
  --> t : ℝ;  p : 0 < t ∧ t < 1;  x : Cf n
  --> ⊢ ‖ed E (fun x => b (t • x) * ψ x) x‖ ≤ (∑ i, (2 * Gs ψ i x + 2 * ψ x ^ 2 * ∑ k, C i k ^ 2)) / 2 + |(VV x - E) * ψ x ^ 2|
  · have b1 : b (t•x)^2 ≤ 1 := bl _
    refine (abs_add_le _ _).trans (add_le_add ?_ ?_)
    --> ⊢ |(∑ i, Gs (fun x => b (t • x) * ψ x) i x) / 2| ≤ (∑ i, (2 * Gs ψ i x + 2 * ψ x ^ 2 * ∑ k, C i k ^ 2)) / 2
    · rw [abs_of_nonneg (by unfold Gs; positivity)]; gcongr with i
      --> i : Fin n;  a✝ : i ∈ univ
      --> ⊢ Gs (fun x => b (t • x) * ψ x) i x ≤ 2 * Gs ψ i x + 2 * ψ x ^ 2 * ∑ k, C i k ^ 2
      simp only [Gs,d,mul_sum,←sum_add_distrib]; gcongr with k
      --> k : Fin 3;  a✝ : k ∈ univ
      --> ⊢ (b (t • x) * DD ψ i k x + ψ x * (t * DD b i k (t • x))) ^ 2 ≤ 2 * DD ψ i k x ^ 2 + 2 * ψ x ^ 2 * C i k ^ 2
      have : (t*DD b i k (t•x))^2 ≤ C i k^2 := by
        rw [←sq_abs,abs_mul,abs_of_pos p.1]; /-> ⊢ (t * |DD b i k (t • x)|) ^ 2 ≤ C i k ^ 2 -/ exact pow_le_pow_left₀ (mul_nonneg p.1.le (abs_nonneg _)) ((mul_le_of_le_one_left (abs_nonneg _) p.2.le).trans (hC i k _)) 2
      linarith [sq_nonneg (b (t•x)*DD ψ i k x-ψ x*(t*DD b i k (t•x))),mul_le_mul_of_nonneg_left this (sq_nonneg (ψ x)),mul_le_mul_of_nonneg_left b1 (sq_nonneg (DD ψ i k x))]
    --> ⊢ |(VV x - E) * (fun x => b (t • x) * ψ x) x ^ 2| ≤ |(VV x - E) * ψ x ^ 2|
    · dsimp only; rw [mul_pow,mul_left_comm,abs_mul,abs_sq]; /-> ⊢ b (t • x) ^ 2 * |(VV x - E) * ψ x ^ 2| ≤ |(VV x - E) * ψ x ^ 2| -/ exact mul_le_of_le_one_left (abs_nonneg _) b1
  --> ⊢ Integrable (fun x => (∑ i, (2 * Gs ψ i x + 2 * ψ x ^ 2 * ∑ k, C i k ^ 2)) / 2 + |(VV x - E) * ψ x ^ 2|) volume
  · exact ((integrable_finset_sum _ fun i _ => ((i1 i).const_mul 2).add ((i0.const_mul 2).mul_const _)).div_const 2).add i2.abs
  --> x : Cf n
  --> ⊢ Filter.Tendsto (fun n_1 => ed E (fun x => b (n_1 • x) * ψ x) x) (nhdsWithin 0 (Set.Ioi 0)) (nhds (ed E ψ x))
  · refine (Continuous.tendsto' ?_ 0 _ ?_).mono_left nhdsWithin_le_nhds
    --> ⊢ Continuous fun n_1 => ed E (fun x => b (n_1 • x) * ψ x) x
    · have := h.c; have c (i k) : Continuous (DD b i k) := (h.fd _).c
      --> this : Continuous b
      simp only [ed,Gs,d]; /-> ⊢ Continuous fun n_1 => (∑ i, ∑ x_1, (b (n_1 • x) * DD ψ i x_1 x + ψ x * (n_1 * DD b i x_1 (n_1 • x))) ^ 2) / 2 + (VV x - E) * (b (n_1 • x) * ψ x) ^ 2 -/ fun_prop
    --> ⊢ ed E (fun x => b (0 • x) * ψ x) x = ed E ψ x
    · simp [b0]
  --> t : ℝ;  p : 0 < t ∧ t < 1  ⊢ Anti σ fun x => b (t • x) * ψ x
  · intro i j e s x; dsimp only; rw [A i j e s,←bs (t•x) (Equiv.swap i j),mul_neg]; /-> i j : Fin n;  e : i ≠ j;  s : σ i = σ j;  x : Fin n → Space  ⊢ -(b (t • x ∘ ⇑(Equiv.swap i j)) * ψ x) = -(b ((t • x) ∘ ⇑(Equiv.swap i j)) * ψ x) -/ rfl
lemma mom1 {v : ℝ} (h : 0 < v) (a b c : ℝ) : HI (fun t => (a*t^2+b*t+c)*exp (-v⁻¹*t^2)) ((a*v/2+c)*√(π*v)) := by
  have p := inv_pos.2 h
  --> p : 0 < v⁻¹
  have i0 := integrable_exp_neg_mul_sq p
  --> i0 : Integrable (fun x => rexp (-v⁻¹ * x ^ 2)) volume
  have i1 := integrable_mul_exp_neg_mul_sq p
  --> i1 : Integrable (fun x => x * rexp (-v⁻¹ * x ^ 2)) volume
  have i2 := integrable_rpow_mul_exp_neg_mul_sq p (s:=2) (by norm_num)
  --> i2 : Integrable (fun x => x ^ 2 * rexp (-v⁻¹ * x ^ 2)) volume
  have I : Integrable fun t => (a*t^2+b*t-a*v/2)*exp (-v⁻¹*t^2) := (((i2.const_mul a).add (i1.const_mul b)).sub (i0.const_mul (a*v/2))).congr (.of_forall fun t => by simp; /-> t : ℝ  ⊢ a * (t ^ 2 * rexp (-(v⁻¹ * t ^ 2))) + b * (t * rexp (-(v⁻¹ * t ^ 2))) - a * v / 2 * rexp (-(v⁻¹ * t ^ 2)) = (a * t ^ 2 + b * t - a * v / 2) * rexp (-(v⁻¹ * t ^ 2)) -/ ring)
  have Z := integral_eq_zero_of_hasDerivAt_of_integrable (fun t => ?_) I ((i1.const_mul (-a*v/2)).add (i0.const_mul (-b*v/2)))
  --> Z : ∫ (x : ℝ), (a * x ^ 2 + b * x - a * v / 2) * rexp (-v⁻¹ * x ^ 2) = 0
  · exact (HI.add ⟨I,Z⟩ (HI.mul ⟨i0,integral_gaussian _⟩ (a*v/2+c))).cg (fun _ => by ring) (by simp)
  --> t : ℝ
  --> ⊢ HasDerivAt ((fun x => -a * v / 2 * (x * rexp (-v⁻¹ * x ^ 2))) + fun x => -b * v / 2 * rexp (-v⁻¹ * x ^ 2)) ((a * t ^ 2 + b * t - a * v / 2) * rexp (-v⁻¹ * t ^ 2)) t
  have e := ((hasDerivAt_pow 2 t).const_mul (-v⁻¹)).exp
  --> e : HasDerivAt (fun x => rexp (-v⁻¹ * x ^ 2)) (rexp (-v⁻¹ * t ^ 2) * (-v⁻¹ * (↑2 * t ^ (2 - 1)))) t
  refine ((((hasDerivAt_id' t).mul e).const_mul (-a*v/2)).add (e.const_mul (-b*v/2))).congr_deriv ?_
  --> ⊢ -a * v / 2 * (1 * rexp (-v⁻¹ * t ^ 2) + t * (rexp (-v⁻¹ * t ^ 2) * (-v⁻¹ * (↑2 * t ^ (2 - 1))))) + -b * v / 2 * (rexp (-v⁻¹ * t ^ 2) * (-v⁻¹ * (↑2 * t ^ (2 - 1)))) = (a * t ^ 2 + b * t - a * v / 2) * rexp (-v⁻¹ * t ^ 2)
  generalize exp _ = z; norm_num; field_simp; /-> z : ℝ  ⊢ z * (-(a * (v + -(2 * t ^ 2))) + 2 * t * b) = z * (2 * t * (a * t + b) - a * v) -/ ring
lemma mom3 {v} (h : 0 < v) (P : Space) (k) (c d : ℝ) : HI (fun x : Space => (x k-c)*(x k-d)*NG v P x) (v/2+(P k-c)*(P k-d)) := by
  refine ((((HI.pi fun j : Fin 3 => mom1 h (if j=k then 1 else 0) (if j=k then 2*P k-c-d else 0) (if j=k then (P k-c)*(P k-d) else 1)).mp (PiLp.volume_preserving_ofLp (Fin 3))).mp (measurePreserving_sub_right volume P)).mul (1/√(π*v)^3)).cg (fun x => ?_) ?_
  --> x : Space
  --> ⊢ … = 1 / √(π * v) ^ 3 * ∏ i, ((if i = k then 1 else 0) * (x - P).ofLp i ^ 2 + (if i = k then 2 * P.ofLp k - c - d else 0) * (x - P).ofLp i + if i = k then (P.ofLp k - c) * (P.ofLp k - d) else 1) * rexp (-v⁻¹ * (x - P).ofLp i ^ 2)
  · have : -‖x-P‖^2/v = ∑ j, -v⁻¹*(x-P) j^2 := by rw [nsq,Fin.sum_univ_three]; /-> ⊢ -((x - P).ofLp 0 ^ 2 + (x - P).ofLp 1 ^ 2 + (x - P).ofLp 2 ^ 2) / v = -v⁻¹ * (x - P).ofLp 0 ^ 2 + -v⁻¹ * (x - P).ofLp 1 ^ 2 + -v⁻¹ * (x - P).ofLp 2 ^ 2 -/ ring
    rw [NG,Nr,this,exp_sum,prod_mul_distrib]; generalize (∏ j, exp (-v⁻¹*(x-P) j^2)) = z
    --> z : ℝ
    --> ⊢ (x.ofLp k - c) * (x.ofLp k - d) * (z / √(π * v) ^ 3) = 1 / √(π * v) ^ 3 * ((∏ x_1, ((if x_1 = k then 1 else 0) * (x - P).ofLp x_1 ^ 2 + (if x_1 = k then 2 * P.ofLp k - c - d else 0) * (x - P).ofLp x_1 + if x_1 = k then (P.ofLp k - c) * (P.ofLp k - d) else 1)) * z)
    rw [Fintype.prod_eq_single k (by simp +contextual)]; simp; /-> ⊢ … = (√(π * v) ^ 3)⁻¹ * (((x.ofLp k - P.ofLp k) ^ 2 + (2 * P.ofLp k - c - d) * (x.ofLp k - P.ofLp k) + (P.ofLp k - c) * (P.ofLp k - d)) * z) -/ ring
  --> ⊢ v / 2 + (P.ofLp k - c) * (P.ofLp k - d) = 1 / √(π * v) ^ 3 * ∏ i, ((if i = k then 1 else 0) * v / 2 + if i = k then (P.ofLp k - c) * (P.ofLp k - d) else 1) * √(π * v)
  · rw [prod_mul_distrib,prod_const,Fintype.prod_eq_single k (by simp +contextual)]; simp; /-> ⊢ … = (√(π * v) ^ 3)⁻¹ * ((v / 2 + (P.ofLp k - c) * (P.ofLp k - d)) * √(π * v) ^ 3) -/ field_simp
@[fun_prop] lemma NG_cd (v c) : ContDiff ℝ (⊤ : ℕ∞) (NG v c) := by unfold NG Nr; simp only [nsq,PiLp.sub_apply]; /-> ⊢ ContDiff ℝ ↑⊤ fun x => rexp (-((x.ofLp 0 - c.ofLp 0) ^ 2 + (x.ofLp 1 - c.ofLp 1) ^ 2 + (x.ofLp 2 - c.ofLp 2) ^ 2) / v) / √(π * v) ^ 3 -/ fun_prop
lemma NG_pd (v c k x) : pd (NG v c) k x = -2/v*(x k-c k)*NG v c x := by
  have := ((((hasFDerivAt_id x).sub_const c).norm_sq.neg.mul_const v⁻¹).exp.mul_const (√(π*v)^3)⁻¹)
  --> this : HasFDerivAt (fun y => rexp ((-fun x => ‖id x - c‖ ^ 2) y * v⁻¹) * (√(π * v) ^ 3)⁻¹) ((√(π * v) ^ 3)⁻¹ • rexp ((-fun x => ‖id x - c‖ ^ 2) x * v⁻¹) • v⁻¹ • -(2 • (innerSL ℝ) (id x - c) ∘SL ContinuousLinearMap.id ℝ Space)) x
  rw [pd,HasFDerivAt.fderiv (f:=NG v c) this]; simp [NG,Nr,EuclideanSpace.inner_single_right,div_eq_mul_inv]; /-> ⊢ (√(π * v) ^ 3)⁻¹ * (rexp (-(‖x - c‖ ^ 2 * v⁻¹)) * (v⁻¹ * (2 * (x.ofLp k - c.ofLp k)))) = 2 * v⁻¹ * (x.ofLp k - c.ofLp k) * (rexp (-(‖x - c‖ ^ 2 * v⁻¹)) * (√(π * v) ^ 3)⁻¹) -/ ring
lemma NG_kin {v w} (h : 0 < v) (k : 0 < w) (c d) : HI (fun x => ∑ k, pd (NG v c) k x*pd (NG w d) k x) (Nr (v+w) ‖c-d‖*(6/(v+w)-4*‖c-d‖^2/(v+w)^2)) := by
  refine (HI.sum univ fun j _ => (mom3 (v:=v*w/(v+w)) (by positivity) (ctr v w c d) j (c j) (d j)).mul (4/v/w*Nr (v+w) ‖c-d‖)).cg (fun x => sum_congr rfl fun j _ => ?_) ?_
  --> x : Space;  j : Fin 3;  x✝ : j ∈ univ
  --> ⊢ pd (NG v c) j x * pd (NG w d) j x = 4 / v / w * Nr (v + w) ‖c - d‖ * ((x.ofLp j - c.ofLp j) * (x.ofLp j - d.ofLp j) * NG (v * w / (v + w)) (ctr v w c d) x)
  · simp only [NG_pd]; /-> ⊢ -2 / v * (x.ofLp j - c.ofLp j) * NG v c x * (-2 / w * (x.ofLp j - d.ofLp j) * NG w d x) = … -/ linear_combination 4/v/w*(x j-c j)*(x j-d j)*NG_mul h k c d x
  --> ⊢ Nr (v + w) ‖c - d‖ * … = ∑ i, 4 / v / w * Nr (v + w) ‖c - d‖ * (v * w / (v + w) / 2 + ((ctr v w c d).ofLp i - c.ofLp i) * ((ctr v w c d).ofLp i - d.ofLp i))
  · simp only [nsq,Fin.sum_univ_three,ctr,PiLp.sub_apply]; field_simp; ring
lemma hi_one {f : Fin (n+1) → Space → ℝ} {S : Fin (n+1) → ℝ} (h : ∀ k, HI (f k) (S k)) (i) {F a} (H : HI F a) : HI (fun x : Cf (n+1) => F (x i)*∏ k, if k=i then 1 else f k (x k)) (a*∏ k, if k=i then 1 else S k) :=
  ((H.prod (HI.pi fun k => h (i.succAbove k))).mp (rem_mp i)).cg (fun x => by simp [Fin.prod_univ_succAbove _ i]) (by simp [Fin.prod_univ_succAbove _ i])
lemma hi_two {f : Fin (n+2) → Space → ℝ} {S : Fin (n+2) → ℝ} (h : ∀ k, HI (f k) (S k)) (i j) (e : j≠i) {a} (H : HI (fun p : Space×Space => f i p.1*f j p.2*(1/‖p.1-p.2‖)) a) : HI (fun x : Cf (n+2) => 1/‖x i-x j‖*∏ k, f k (x k)) (a*∏ k, if k=i ∨ k=j then 1 else S k) := by
  obtain ⟨j,rfl⟩ := Fin.exists_succAbove_eq e
  --> j : Fin (n + 1);  e : i.succAbove j ≠ i
  --> H : HI (fun p => f i p.1 * f (i.succAbove j) p.2 * (1 / ‖p.1 - p.2‖)) a
  --> ⊢ HI (fun x => 1 / ‖x i - x (i.succAbove j)‖ * ∏ k, f k (x k)) (a * ∏ k, if k = i ∨ k = i.succAbove j then 1 else S k)
  have m : MeasurePreserving fun x : Cf (n+2) => ((x i,x (i.succAbove j)),fun k => x (i.succAbove (j.succAbove k))) := (volume_preserving_prodAssoc.symm _).comp (((MeasurePreserving.id volume).prod (rem_mp j)).comp (rem_mp i))
  refine ((H.prod (HI.pi fun k => h (i.succAbove (j.succAbove k)))).mp m).cg (fun x => ?_) ?_ <;> rw [Fin.prod_univ_succAbove _ i,Fin.prod_univ_succAbove _ j]
  --> x : Cf (n + 2)  ⊢ (long)
  · ring
  --> ⊢ a * ((if i = i ∨ i = i.succAbove j then 1 else S i) * ((if i.succAbove j = i ∨ i.succAbove j = i.succAbove j then 1 else S (i.succAbove j)) * ∏ i_1, if i.succAbove (j.succAbove i_1) = i ∨ i.succAbove (j.succAbove i_1) = i.succAbove j then 1 else S (i.succAbove (j.succAbove i_1)))) = a * ∏ i_1, S (i.succAbove (j.succAbove i_1))
  · simp
lemma slater {σ : Fin (n+2) → Bool} {E} (L : Low σ E) (φ : Fin (n+2) → Space → ℝ) (sm : ∀ a, ContDiff ℝ (⊤ : ℕ∞) (φ a)) (S T V : Fin (n+2) → Fin (n+2) → ℝ) (W : Fin (n+2) → Fin (n+2) → Fin (n+2) → Fin (n+2) → ℝ)
    (hS : ∀ a b, HI (fun x => φ a x*φ b x) (S a b)) (hon : ∀ a b, σ a=σ b → S a b=if a=b then 1 else 0)
    (hT : ∀ a b, HI (fun x => ∑ k, pd (φ a) k x*pd (φ b) k x) (T a b)) (hV : ∀ a b, HI (fun x => φ a x*φ b x*vn x) (V a b))
    (hW : ∀ a b c d, HI (fun p : Space×Space => φ a p.1*φ b p.1*(φ c p.2*φ d p.2)*(1/‖p.1-p.2‖)) (W a b c d)) :
    E ≤ (∑ a, T a a)/2+∑ a, V a a+(∑ a, ∑ b, (W a a b b-if σ a=σ b then W a b b a else 0))/2 := by
  obtain ⟨G,mG⟩ : ∃ G : Finset (Equiv.Perm (Fin (n+2))), ∀ g, g∈G ↔ ∀ k, σ (g k)=σ k := ⟨univ.filter fun g => ∀ k, σ (g k)=σ k,by simp⟩
  obtain ⟨sg,s2,ss⟩ : ∃ sg : Equiv.Perm (Fin (n+2)) → ℝ, (∀ g, sg g*sg g=1) ∧ ∀ g i j, i≠j → sg (g*Equiv.swap i j) = -sg g :=
    ⟨fun g => (Equiv.Perm.sign g : ℤ),fun g => by rcases Int.units_eq_one_or g.sign with h|h <;> simp [h],fun g i j e => by simp [e]⟩
  have mS (g) (hg : g∈G) (i j) : g*Equiv.swap i j∈G ↔ σ i=σ j := by
    simp only [mG,Equiv.Perm.mul_apply,(mG g).1 hg]; /-> ⊢ (∀ (k : Fin (n + 2)), σ ((Equiv.swap i j) k) = σ k) ↔ σ i = σ j -/ exact ⟨fun h => by simpa using h j,fun h k => by rw [Equiv.swap_apply_def]; split_ifs with a b; /-> h : σ i = σ j;  k : Fin (n + 2);  a : k = i  ⊢ σ j = σ k -/ exacts [a ▸ h.symm,b ▸ h,rfl]⟩
  let ψ (x : Cf (n+2)) := ∑ g∈G, sg g*∏ k, φ (g k) (x k)
  have dbl {F : Equiv.Perm (Fin (n+2)) → Equiv.Perm (Fin (n+2)) → Cf (n+2) → ℝ} {a : _ → _ → ℝ} (b : _ → ℝ) (H : ∀ g h, HI (F g h) (a g h)) (e : ∀ g∈G, ∑ h∈G, sg h*a g h = sg g*b g) : HI (fun x => ∑ g∈G, ∑ h∈G, sg g*sg h*F g h x) (∑ g∈G, b g) :=
    HI.sum G fun g hg => (HI.sum G fun h _ => (H g h).mul _).cg (fun _ => rfl) (by simp only [mul_assoc,←mul_sum]; /-> F : Equiv.Perm (Fin (n + 2)) → Equiv.Perm (Fin (n + 2)) → Cf (n + 2) → ℝ;  a : Equiv.Perm (Fin (n + 2)) → Equiv.Perm (Fin (n + 2)) → ℝ;  b : Equiv.Perm (Fin (n + 2)) → ℝ;  H : ∀ (g h : Equiv.Perm (Fin (n + 2))), HI (F g h) (a g h);  e : ∀ g ∈ G, ∑ h ∈ G, sg h * a g h = sg g * b g;  g : Equiv.Perm (Fin (n + 2));  hg : g ∈ G  ⊢ b g = sg g * ∑ i ∈ G, sg i * a g i -/ rw [e g hg,←mul_assoc,s2,one_mul])
  have pr (g) (hg : g∈G) (h) (hh : h∈G) (P : Fin (n+2) → Prop) [DecidablePred P] (z : (∏ k, if P k then 1 else S (g k) (h k))≠0) (k) (p : ¬P k) : g k=h k := by
    simpa [p,hon _ _ (((mG g).1 hg k).trans ((mG h).1 hh k).symm)] using prod_ne_zero_iff.1 z k (mem_univ _)
  have S1 (a) : S a a=1 := by simp [hon]
  have one (i) (T : Fin (n+2) → Fin (n+2) → ℝ) (g) (hg : g∈G) : ∑ h∈G, sg h*(T (g i) (h i)*∏ k, if k=i then 1 else S (g k) (h k)) = sg g*T (g i) (g i) := by
    rw [sum_eq_single_of_mem g hg]; /-> ⊢ sg g * (T (g i) (g i) * ∏ k, if k = i then 1 else S (g k) (g k)) = sg g * T (g i) (g i) -/ simp [S1]
    --> ⊢ ∀ b ∈ G, b ≠ g → sg b * (T (g i) (b i) * ∏ k, if k = i then 1 else S (g k) (b k)) = 0
    intro h hh e; by_contra c
    --> h : Equiv.Perm (Fin (n + 2));  hh : h ∈ G;  e : h ≠ g
    --> c : ¬sg h * (T (g i) (h i) * ∏ k, if k = i then 1 else S (g k) (h k)) = 0  ⊢ False
    have p := pr g hg h hh (·=i) (right_ne_zero_of_mul (right_ne_zero_of_mul c))
    --> p : ∀ (k : Fin (n + 2)), ¬k = i → g k = h k
    refine e (Equiv.ext fun k => ?_)
    --> k : Fin (n + 2)  ⊢ h k = g k
    obtain ⟨l,hl⟩ := g.surjective (h i); have := p l; have := p k; have := @Equiv.injective _ _ h l i
    --> l : Fin (n + 2);  hl : g l = h i;  this✝¹ : ¬l = i → g l = h l;  this✝ : ¬k = i → g k = h k
    --> this : h l = h i → l = i
    clear * - p hl this; grind
  have sp (f : Fin (n+2) → ℝ) (i) : ∏ k∈univ.erase i, f k = ∏ k, if k=i then 1 else f k := by simp [prod_ite,filter_ne']
  have p2 (c : ℝ) (x) : c*ψ x^2 = ∑ g∈G, ∑ h∈G, sg g*sg h*(c*∏ k, φ (g k) (x k)*φ (h k) (x k)) := by
    simp only [ψ,sq,sum_mul_sum]; simp only [mul_sum,prod_mul_distrib]; /-> ⊢ ∑ x_1 ∈ G, ∑ i ∈ G, c * ((sg x_1 * ∏ k, φ (x_1 k) (x k)) * (sg i * ∏ k, φ (i k) (x k))) = ∑ x_1 ∈ G, ∑ x_2 ∈ G, sg x_1 * sg x_2 * (c * ((∏ x_3, φ (x_1 x_3) (x x_3)) * ∏ x_3, φ (x_2 x_3) (x x_3))) -/ exact sum_congr rfl fun _ _ => sum_congr rfl fun _ _ => by ring
  have pot (i) (v : Space → ℝ) (V : _ → _ → ℝ) (hV : ∀ a b, HI (fun x => φ a x*φ b x*v x) (V a b)) : HI (fun x => v (x i)*ψ x^2) (∑ g∈G, V (g i) (g i)) :=
    (dbl _ (fun g h => hi_one (fun k => hS (g k) (h k)) i (hV (g i) (h i))) (one i V)).cg (fun x => by
      --> hV✝ : ∀ (a b : Fin (n + 2)), HI (fun x => φ a x * φ b x * vn x) (V✝ a b);  i : Fin (n + 2)
      --> v : Space → ℝ;  hV : ∀ (a b : Fin (n + 2)), HI (fun x => φ a x * φ b x * v x) (V a b);  x : Cf (n + 2)
      --> ⊢ v (x i) * ψ x ^ 2 = ∑ g ∈ G, ∑ h ∈ G, sg g * sg h * (φ (g i) (x i) * φ (h i) (x i) * v (x i) * ∏ k, if k = i then 1 else φ (g k) (x k) * φ (h k) (x k))
      rw [p2]; refine sum_congr rfl fun _ _ => sum_congr rfl fun _ _ => ?_
      --> x✝³ : Equiv.Perm (Fin (n + 2));  x✝² : x✝³ ∈ G;  x✝¹ : Equiv.Perm (Fin (n + 2));  x✝ : x✝¹ ∈ G
      --> ⊢ sg x✝³ * sg x✝¹ * (v (x i) * ∏ k, φ (x✝³ k) (x k) * φ (x✝¹ k) (x k)) = sg x✝³ * sg x✝¹ * (φ (x✝³ i) (x i) * φ (x✝¹ i) (x i) * v (x i) * ∏ k, if k = i then 1 else φ (x✝³ k) (x k) * φ (x✝¹ k) (x k))
      rw [←sp,←mul_prod_erase _ _ (mem_univ i)]; ring) rfl
  have N : HI (fun x => ψ x^2) G.card := by simpa [S1] using pot 0 (fun _ => 1) S (by simpa using hS)
  have K (i) : HI (Gs ψ i) (∑ g∈G, T (g i) (g i)) := (dbl _ (fun g h => hi_one (fun k => hS (g k) (h k)) i (hT (g i) (h i))) (one i T)).cg (fun x => by
    --> i : Fin (n + 2);  x : Cf (n + 2)
    --> ⊢ Gs ψ i x = ∑ g ∈ G, ∑ h ∈ G, sg g * sg h * ((∑ k, pd (φ (g i)) k (x i) * pd (φ (h i)) k (x i)) * ∏ k, if k = i then 1 else φ (g k) (x k) * φ (h k) (x k))
    have df (a) := (sm a).differentiable (by simp)
    --> df : ∀ (a : Fin (n + 2)), Differentiable ℝ (φ a)
    have d (l) : DD ψ i l x = ∑ g∈G, (sg g*∏ k∈univ.erase i, φ (g k) (x k))*pd (φ (g i)) l (x i) := by
      have D (g : Equiv.Perm (Fin (n+2))) : Differentiable ℝ fun x : Cf (n+2) => sg g*∏ k, φ (g k) (x k) := ContDiff.differentiable (n:=(⊤ : ℕ∞)) (by fun_prop) (by simp)
      rw [DD,fderiv_fun_sum fun g _ => D g x,ContinuousLinearMap.sum_apply]
      --> ⊢ ∑ i_1 ∈ G, (fderiv ℝ (fun x => sg i_1 * ∏ k, φ (i_1 k) (x k)) x) (Pi.single i (EuclideanSpace.single l 1)) = …
      refine sum_congr rfl fun g _ => fd_eq (D g) (df _) _ fun t => ?_
      --> g : Equiv.Perm (Fin (n + 2));  x✝ : g ∈ G;  t : ℝ
      --> ⊢ sg g * ∏ k, φ (g k) ((x + t • Pi.single i (EuclideanSpace.single l 1)) k) = … * φ (g i) (x i + t • EuclideanSpace.single l 1)
      rw [←prod_erase_mul _ _ (mem_univ i),mul_assoc]; congr 2
      --> ⊢ ∏ x_1 ∈ univ.erase i, φ (g x_1) (… x_1) = ∏ k ∈ univ.erase i, φ (g k) (x k)
      · exact prod_congr rfl fun k hk => by simp [ne_of_mem_erase hk]
      --> ⊢ φ (g i) ((x + t • Pi.single i (EuclideanSpace.single l 1)) i) = φ (g i) (x i + t • EuclideanSpace.single l 1)
      · simp
    simp only [Gs,d,sq,sum_mul_sum]; rw [sum_comm]; refine sum_congr rfl fun g _ => ?_
    --> g : Equiv.Perm (Fin (n + 2));  x✝ : g ∈ G
    --> ⊢ ∑ x_1, ∑ j ∈ G, (sg g * ∏ k ∈ univ.erase i, φ (g k) (x k)) * pd (φ (g i)) x_1 (x i) * ((sg j * ∏ k ∈ univ.erase i, φ (j k) (x k)) * pd (φ (j i)) x_1 (x i)) = …
    rw [sum_comm]; refine sum_congr rfl fun h _ => ?_
    --> h : Equiv.Perm (Fin (n + 2));  x✝ : h ∈ G
    --> ⊢ ∑ x_1, … * ((sg h * ∏ k ∈ univ.erase i, φ (h k) (x k)) * pd (φ (h i)) x_1 (x i)) = …
    rw [←sp,prod_mul_distrib]; simp only [Fin.sum_univ_three]; ring) rfl
  let w (a b) := W a a b b-if σ a=σ b then W a b b a else 0
  have P (i j) : HI (fun x => 1/‖x i-x j‖*ψ x^2) (∑ g∈G, w (g i) (g j)) := by
    by_cases e : j=i
    --> e : j = i
    · simpa [e,w] using N.mul 0
    --> e : ¬j = i
    refine (dbl _ (fun g h => hi_two (fun k => hS (g k) (h k)) i j e (hW _ _ _ _)) fun g hg => ?_).cg (fun x => p2 _ x) rfl
    --> g : Equiv.Perm (Fin (n + 2));  hg : g ∈ G
    --> ⊢ ∑ h ∈ G, sg h * (W (g i) (h i) (g j) (h j) * ∏ k, if k = i ∨ k = j then 1 else S (g k) (h k)) = sg g * w (g i) (g j)
    have ne : g*Equiv.swap i j≠g := by simp [Ne.symm e]
    trans ∑ h∈G, ((if h=g then sg g*W (g i) (g i) (g j) (g j) else 0)-if h=g*Equiv.swap i j then sg g*W (g i) (g j) (g j) (g i) else 0)
    --> ⊢ … = ∑ h ∈ G, ((if h = g then sg g * W (g i) (g i) (g j) (g j) else 0) - if h = g * Equiv.swap i j then sg g * W (g i) (g j) (g j) (g i) else 0)
    · refine sum_congr rfl fun h hh => ?_
      --> h : Equiv.Perm (Fin (n + 2));  hh : h ∈ G
      --> ⊢ sg h * (W (g i) (h i) (g j) (h j) * ∏ k, if k = i ∨ k = j then 1 else S (g k) (h k)) = (if h = g then sg g * W (g i) (g i) (g j) (g j) else 0) - if h = g * Equiv.swap i j then sg g * W (g i) (g j) (g j) (g i) else 0
      by_cases a : h=g
      --> a : h = g
      · rw [a,if_neg ne.symm]; /-> ⊢ sg g * (W (g i) (g i) (g j) (g j) * ∏ k, if k = i ∨ k = j then 1 else S (g k) (g k)) = (if g = g then sg g * W (g i) (g i) (g j) (g j) else 0) - 0 -/ simp [S1]
      --> a : ¬h = g
      by_cases b : h=g*Equiv.swap i j
      --> b : h = g * Equiv.swap i j
      · rw [if_neg a,if_pos b,b,ss _ _ _ (Ne.symm e),prod_eq_one]; /-> ⊢ -sg g * (W (g i) ((g * Equiv.swap i j) i) (g j) ((g * Equiv.swap i j) j) * 1) = 0 - sg g * W (g i) (g j) (g j) (g i) -/ simp
        --> ⊢ ∀ x ∈ univ, (if x = i ∨ x = j then 1 else S (g x) ((g * Equiv.swap i j) x)) = 1
        intro k _; split_ifs with c; rfl; rw [not_or] at c; /-> k : Fin (n + 2);  a✝ : k ∈ univ;  c : ¬k = i ∧ ¬k = j  ⊢ S (g k) ((g * Equiv.swap i j) k) = 1 -/ simp [Equiv.swap_apply_of_ne_of_ne c.1 c.2,S1]
      --> b : ¬h = g * Equiv.swap i j
      rw [if_neg a,if_neg b,sub_zero]; by_contra c
      --> c : ¬sg h * (W (g i) (h i) (g j) (h j) * ∏ k, if k = i ∨ k = j then 1 else S (g k) (h k)) = 0
      --> ⊢ False
      have p := pr g hg h hh (fun k => k=i ∨ k=j) (right_ne_zero_of_mul (right_ne_zero_of_mul c))
      --> p : ∀ (k : Fin (n + 2)), ¬(k = i ∨ k = j) → g k = h k
      clear * - p a b e
      obtain ⟨l,hl⟩ := g.surjective (h i); obtain ⟨m,hm⟩ := g.surjective (h j)
      --> l : Fin (n + 2);  hl : g l = h i;  m : Fin (n + 2);  hm : g m = h j
      have := @Equiv.injective _ _ h l i; have := @Equiv.injective _ _ h m j; have := @Equiv.injective _ _ h i j
      --> this✝¹ : h l = h i → l = i;  this✝ : h m = h j → m = j;  this : h i = h j → i = j
      simp only [Equiv.ext_iff,Equiv.Perm.mul_apply] at a b; /-> a : ¬∀ (x : Fin (n + 2)), h x = g x;  b : ¬∀ (x : Fin (n + 2)), h x = g ((Equiv.swap i j) x) -/ grind
    --> ⊢ ∑ h ∈ G, ((if h = g then sg g * W (g i) (g i) (g j) (g j) else 0) - if h = g * Equiv.swap i j then sg g * W (g i) (g j) (g j) (g i) else 0) = sg g * w (g i) (g j)
    · simp only [sum_sub_distrib,sum_ite_eq',hg,mS g hg,w,(mG g).1 hg,if_true]; /-> ⊢ (sg g * W (g i) (g i) (g j) (g j) - if σ i = σ j then sg g * W (g i) (g j) (g j) (g i) else 0) = sg g * (W (g i) (g i) (g j) (g j) - if σ i = σ j then W (g i) (g j) (g j) (g i) else 0) -/ split_ifs <;> ring
  have U := (((HI.sum univ fun i _ => pot i vn V hV).add ((HI.sum univ fun i _ => HI.sum univ fun j _ => P i j).mul (1/2))).sub (N.mul E)).cg (g:=fun x => (VV x-E)*ψ x^2) (fun x => by simp only [←sum_mul,VV]; ring) rfl
  --> U : HI (fun x => (VV x - E) * ψ x ^ 2) (∑ i, ∑ g ∈ G, V (g i) (g i) + 1 / 2 * ∑ i, ∑ i_1, ∑ g ∈ G, w (g i) (g i_1) - E * ↑(#G))
  have Z := L.ext (ψ:=ψ) (by fun_prop) (by
    --> ⊢ Anti σ ψ
    intro i j e s x; simp only [ψ]; rw [←sum_neg_distrib]
    --> i j : Fin (n + 2);  e : i ≠ j;  s : σ i = σ j;  x : Fin (n + 2) → Space
    --> ⊢ ∑ g ∈ G, sg g * ∏ k, φ (g k) ((x ∘ ⇑(Equiv.swap i j)) k) = ∑ x_1 ∈ G, -(sg x_1 * ∏ k, φ (x_1 k) (x k))
    refine sum_equiv (Equiv.mulRight (Equiv.swap i j)) (fun g => ⟨fun h => (mS g h i j).2 s,fun h => by simpa using (mS _ h i j).2 s⟩) fun g _ => ?_
    --> g : Equiv.Perm (Fin (n + 2));  x✝ : g ∈ G
    --> ⊢ … = -(sg ((Equiv.mulRight (Equiv.swap i j)) g) * ∏ k, φ (((Equiv.mulRight (Equiv.swap i j)) g) k) (x k))
    simp only [Equiv.coe_mulRight,ss g i j e,neg_mul,neg_neg]; congr 1; exact Fintype.prod_equiv (Equiv.swap i j) _ _ (by simp)) N.i (fun i => (K i).i) U.i
  --> Z : 0 ≤ ∫ (x : Cf (n + 2)), ed E ψ x
  rw [((((HI.sum univ fun i _ => K i).mul (1/2)).add U).cg (g:=ed E ψ) (fun x => by unfold ed; ring) rfl).e] at Z
  --> Z : 0 ≤ 1 / 2 * ∑ i, ∑ g ∈ G, T (g i) (g i) + (∑ i, ∑ g ∈ G, V (g i) (g i) + 1 / 2 * ∑ i, ∑ i_1, ∑ g ∈ G, w (g i) (g i_1) - E * ↑(#G))
  have av (f : Fin (n+2) → ℝ) : ∑ i, ∑ g∈G, f (g i) = G.card*∑ i, f i := by rw [sum_comm]; /-> ⊢ ∑ y ∈ G, ∑ x, f (y x) = ↑(#G) * ∑ i, f i -/ simp [Equiv.sum_comp]
  have a2 (i) : ∑ j, ∑ g∈G, w (g i) (g j) = ∑ g∈G, ∑ j, w (g i) j := by rw [sum_comm]; /-> ⊢ ∑ y ∈ G, ∑ x, w (y i) (y x) = ∑ g ∈ G, ∑ j, w (g i) j -/ simp [Equiv.sum_comp]
  simp only [a2] at Z; rw [av fun a => T a a,av fun a => V a a,av fun a => ∑ j, w a j] at Z
  --> Z : 0 ≤ 1 / 2 * (↑(#G) * ∑ i, T i i) + (↑(#G) * ∑ i, V i i + 1 / 2 * (↑(#G) * ∑ i, ∑ j, w i j) - E * ↑(#G))
  refine le_of_mul_le_mul_left ?_ (Nat.cast_pos.2 (card_pos.2 ⟨1,(mG 1).2 fun _ => rfl⟩) : (0:ℝ) < G.card)
  --> ⊢ ↑(#G) * E ≤ ↑(#G) * ((∑ a, T a a) / 2 + ∑ a, V a a + …)
  simp only [w] at Z; /-> Z : 0 ≤ 1 / 2 * (↑(#G) * ∑ i, T i i) + (↑(#G) * ∑ i, V i i + 1 / 2 * (↑(#G) * ∑ x, ∑ x_1, (W x x x_1 x_1 - if σ x = σ x_1 then W x x_1 x_1 x else 0)) - E * ↑(#G)) -/ linarith
open Numerics
def s10 (i : Fin 10) : Bool := decide (i.val < 5)
def bil (M : ℕ → ℕ → ℝ) (u v : ℕ → ℝ) := ∑ p∈range nb, u p*∑ q∈range nb, v q*M p q
lemma ov_symm (u v) : bil ov u v=bil ov v u := by
  simp only [bil,mul_sum]; rw [sum_comm]; refine sum_congr rfl fun p _ => sum_congr rfl fun q _ => ?_
  --> p : ℕ;  x✝¹ : p ∈ range nb;  q : ℕ;  x✝ : q ∈ range nb  ⊢ u q * (v p * ov q p) = v p * (u q * ov p q)
  simp only [ov,dd,add_comm (bv q),sub_sq_comm (bc q _)]; /-> ⊢ u q * (v p * (rexp ((-∑ x ∈ range 3, (bc p x - bc q x) ^ 2) / (bv p + bv q)) / √(π * (bv p + bv q)) ^ 3)) = v p * (u q * (rexp ((-∑ k ∈ range 3, (bc p k - bc q k) ^ 2) / (bv p + bv q)) / √(π * (bv p + bv q)) ^ 3)) -/ ring
lemma gs_orth (h : ∀ a < 10, 0 < bil ov (gsc a) (gsc a)) (a) : a < 10 → ∀ b < a, a/5=b/5 → bil ov (gsc a) (gsc b)=0 := by
  induction a using Nat.strong_induction_on with | _ a ih =>
  --> ih : ∀ m < a, m < 10 → ∀ b < m, m / 5 = b / 5 → bil ov (gsc m) (gsc b) = 0
  intro ha b hb s
  --> ha : a < 10;  b : ℕ;  hb : b < a;  s : a / 5 = b / 5
  have e (r) : gsc a r = raw a r-∑ c∈range a, (if a/5=c/5 then bil ov (raw a) (gsc c)/bil ov (gsc c) (gsc c) else 0)*gsc c r := by rw [gsc]; /-> ⊢ raw a r - ∑ b ∈ range a, (if a / 5 = b / 5 then (∑ p ∈ range nb, raw a p * ∑ q ∈ range nb, gsc b q * ov p q) / ∑ p ∈ range nb, gsc b p * ∑ q ∈ range nb, gsc b q * ov p q else 0) * gsc b r = … -/ rfl
  have l (t : ℕ → ℝ) : bil ov (fun r => raw a r-∑ c∈range a, t c*gsc c r) (gsc b) = bil ov (raw a) (gsc b)-∑ c∈range a, t c*bil ov (gsc c) (gsc b) := by
    simp only [bil,sub_mul,sum_sub_distrib,sum_mul]; rw [sum_comm]; /-> ⊢ ∑ x ∈ range nb, raw a x * ∑ q ∈ range nb, gsc b q * ov x q - ∑ y ∈ range a, ∑ x ∈ range nb, t y * gsc y x * ∑ q ∈ range nb, gsc b q * ov x q = ∑ p ∈ range nb, raw a p * ∑ q ∈ range nb, gsc b q * ov p q - ∑ c ∈ range a, t c * ∑ p ∈ range nb, gsc c p * ∑ q ∈ range nb, gsc b q * ov p q -/ simp only [mul_assoc,←mul_sum]
  rw [funext e,l,sum_eq_single_of_mem b (mem_range.2 hb),if_pos s,div_mul_cancel₀ _ (h b (by omega)).ne',sub_self]
  --> ⊢ ∀ b_1 ∈ range a, b_1 ≠ b → (if a / 5 = b_1 / 5 then bil ov (raw a) (gsc b_1) / bil ov (gsc b_1) (gsc b_1) else 0) * bil ov (gsc b_1) (gsc b) = 0
  intro c hc ne; rw [mem_range] at hc; split_ifs; swap; /-> c : ℕ;  hc : c < a;  ne : c ≠ b;  h✝ : ¬a / 5 = c / 5  ⊢ 0 * bil ov (gsc c) (gsc b) = 0 -/ simp
  --> c : ℕ;  hc : c < a;  ne : c ≠ b;  h✝ : a / 5 = c / 5
  --> ⊢ bil ov (raw a) (gsc c) / bil ov (gsc c) (gsc c) * bil ov (gsc c) (gsc b) = 0
  apply mul_eq_zero_of_right
  --> ⊢ bil ov (gsc c) (gsc b) = 0
  rcases ne.lt_or_gt with k|k
  --> k : c < b
  · rw [ov_symm]; /-> ⊢ bil ov (gsc b) (gsc c) = 0 -/ apply ih <;> omega
  --> k : b < c
  · apply ih <;> omega
lemma trial (hv : ∀ p < nb, 0 < bv p) (h : ∀ a < 10, 0 < bil ov (gsc a) (gsc a)) {E} (L : Low s10 E) :
    E ≤ (∑ a∈range 10, mkin a a)/2+∑ a∈range 10, matt a a+(∑ a∈range 10, ∑ b∈range 10, (mo a a b b-if a/5=b/5 then mo a b b a else 0))/2 := by
  let c (p) : Space := WithLp.toLp 2 fun k => bc p k
  let g (p) := NG (bv p) (c p)
  let φ (a : ℕ) (x) := ∑ p∈range nb, co a p*g p x
  have d (p q) : ‖c p-c q‖^2=dd p q := by simp [nsq,c,dd,sum_range_succ]
  have o (p q) : Nr (bv p+bv q) ‖c p-c q‖=ov p q := by rw [Nr,d]; /-> ⊢ rexp (-dd p q / (bv p + bv q)) / √(π * (bv p + bv q)) ^ 3 = ov p q -/ rfl
  have gm {p q} (a : 0 < bv p) (b : 0 < bv q) (x) : g p x*g q x = ov p q*NG (pv p q) (WithLp.toLp 2 fun k => pc p q k) x := by rw [←o]; /-> ⊢ g p x * g q x = Nr (bv p + bv q) ‖c p - c q‖ * NG (pv p q) (WithLp.toLp 2 fun k => pc p q ↑k) x -/ exact NG_mul a b _ _ _
  have pp {p q} (a : 0 < bv p) (b : 0 < bv q) : 0 < pv p q := by unfold pv; /-> ⊢ 0 < bv p * bv q / (bv p + bv q) -/ positivity
  have B {α : Type} [MeasureSpace α] (a b : ℕ) (y : α → Space) (K : α → ℝ) (M : ℕ → ℕ → ℝ) (H : ∀ p q, 0 < bv p → 0 < bv q → HI (fun x => g p (y x)*g q (y x)*K x) (M p q)) : HI (fun x => φ a (y x)*φ b (y x)*K x) (bil M (co a) (co b)) :=
    (HI.sum (range nb) fun p hp => (HI.sum (range nb) fun q hq => (H p q (hv p (mem_range.1 hp)) (hv q (mem_range.1 hq))).mul (co b q)).mul (co a p)).cg (fun x => by
      --> α : Type;  a b : ℕ;  y : α → Space;  K : α → ℝ;  M : ℕ → ℕ → ℝ
      --> H : ∀ (p q : ℕ), 0 < bv p → 0 < bv q → HI (fun x => g p (y x) * g q (y x) * K x) (M p q);  x : α
      --> ⊢ φ a (y x) * φ b (y x) * K x = ∑ i ∈ range nb, co a i * ∑ i_1 ∈ range nb, co b i_1 * (g i (y x) * g i_1 (y x) * K x)
      simp only [φ,sum_mul_sum]; simp only [sum_mul,mul_sum]; exact sum_congr rfl fun _ _ => sum_congr rfl fun _ _ => by ring) rfl
  have sp : ∀ a b, s10 a=s10 b ↔ a.val/5=b.val/5 := by decide
  have := slater (n:=8) L (fun a => φ a) (fun a => ContDiff.sum fun p _ => contDiff_const.mul (NG_cd _ _)) (fun a b => bil ov (co a) (co b)) (fun a b => mkin a b) (fun a b => matt a b) (fun a b c d => mo a b c d) ?_ ?_ ?_ ?_ ?_
  --> this : E ≤ (∑ a, mkin ↑a ↑a) / 2 + ∑ a, matt ↑a ↑a + (∑ a, ∑ b, (mo ↑a ↑a ↑b ↑b - if s10 a = s10 b then mo ↑a ↑b ↑b ↑a else 0)) / 2
  · simpa only [sp,sum_range] using this
  --> ⊢ ∀ (a b : Fin (8 + 2)), HI (fun x => φ (↑a) x * φ (↑b) x) (bil ov (co ↑a) (co ↑b))
  · intro a b; /-> a b : Fin (8 + 2) -/ simpa using B a b (fun x => x) (fun _ => 1) ov fun p q a b => by simpa [gm a b] using (NG_int (pp a b) _).mul (ov p q)
  --> ⊢ ∀ (a b : Fin (8 + 2)), s10 a = s10 b → bil ov (co ↑a) (co ↑b) = if a = b then 1 else 0
  · intro a b s; rw [sp] at s
    --> a b : Fin (8 + 2);  s : ↑a / 5 = ↑b / 5
    have e (a r) : co a r=gsc a r/√(bil ov (gsc a) (gsc a)) := rfl
    have l (u v : ℕ → ℝ) (s t) : bil ov (fun r => u r/s) (fun r => v r/t)=bil ov u v/(s*t) := by simp only [bil,mul_sum,sum_div]; /-> ⊢ ∑ x ∈ range nb, ∑ i ∈ range nb, u x / s * (v i / t * ov x i) = ∑ x ∈ range nb, ∑ i ∈ range nb, u x * (v i * ov x i) / (s * t) -/ exact sum_congr rfl fun _ _ => sum_congr rfl fun _ _ => by ring
    rw [funext (e a),funext (e b),l]; split_ifs with k
    --> k : a = b
    --> ⊢ bil ov (gsc ↑a) (gsc ↑b) / (√(bil ov (gsc ↑a) (gsc ↑a)) * √(bil ov (gsc ↑b) (gsc ↑b))) = 1
    · subst k; /-> s : ↑a / 5 = ↑a / 5  ⊢ bil ov (gsc ↑a) (gsc ↑a) / (√(bil ov (gsc ↑a) (gsc ↑a)) * √(bil ov (gsc ↑a) (gsc ↑a))) = 1 -/ rw [mul_self_sqrt (h a a.2).le,div_self (h a a.2).ne']
    --> k : ¬a = b
    --> ⊢ bil ov (gsc ↑a) (gsc ↑b) / (√(bil ov (gsc ↑a) (gsc ↑a)) * √(bil ov (gsc ↑b) (gsc ↑b))) = 0
    rcases Ne.lt_or_gt k with k|k
    --> k : a < b
    · rw [ov_symm,gs_orth h b b.2 a k s.symm,zero_div]
    --> k : b < a
    · rw [gs_orth h a a.2 b k s,zero_div]
  --> ⊢ ∀ (a b : Fin (8 + 2)), HI (fun x => ∑ k, pd (φ ↑a) k x * pd (φ ↑b) k x) (mkin ↑a ↑b)
  · intro a b
    --> a b : Fin (8 + 2)
    have e (a k x) : pd (φ a) k x=∑ p∈range nb, co a p*pd (g p) k x := by
      rw [pd,(HasFDerivAt.fun_sum (u:=range nb) fun p _ => ((NG_cd (bv p) (c p)).differentiable (by simp) x).hasFDerivAt.const_mul (co a p)).fderiv]; /-> ⊢ (∑ i ∈ range nb, co a i • fderiv ℝ (NG (bv i) (c i)) x) (EuclideanSpace.single k 1) = … -/ simp [pd,g]
    refine (HI.sum (range nb) fun p hp => (HI.sum (range nb) fun q hq => (NG_kin (hv p (mem_range.1 hp)) (hv q (mem_range.1 hq)) (c p) (c q)).mul (co b q)).mul (co a p)).cg (fun x => ?_) (by simp only [o,d]; /-> ⊢ mkin ↑a ↑b = ∑ x ∈ range nb, co (↑a) x * ∑ x_1 ∈ range nb, co (↑b) x_1 * (ov x x_1 * (6 / (bv x + bv x_1) - 4 * dd x x_1 / (bv x + bv x_1) ^ 2)) -/ rfl)
    --> x : Space
    --> ⊢ ∑ k, pd (φ ↑a) k x * pd (φ ↑b) k x = ∑ i ∈ range nb, co (↑a) i * ∑ i_1 ∈ range nb, co (↑b) i_1 * ∑ k, pd (NG (bv i) (c i)) k x * pd (NG (bv i_1) (c i_1)) k x
    simp only [e,sum_mul_sum,Fin.sum_univ_three,←sum_add_distrib,g]; simp only [mul_sum]; exact sum_congr rfl fun _ _ => sum_congr rfl fun _ _ => by ring
  --> ⊢ ∀ (a b : Fin (8 + 2)), HI (fun x => φ (↑a) x * φ (↑b) x * vn x) (matt ↑a ↑b)
  · intro a b; refine B a b (fun x => x) vn _ fun p q a b => ?_
    --> a✝ b✝ : Fin (8 + 2);  p q : ℕ;  a : 0 < bv p;  b : 0 < bv q
    --> ⊢ HI (fun x => g p x * g q x * vn x) (-6 * (att p q (-1.274) + att p q 1.274))
    have k (z) := NG_coul (pp a b) (WithLp.toLp 2 fun k => pc p q k) (zax z)
    --> k : ∀ (z : ℝ), HI (fun x => NG (pv p q) (WithLp.toLp 2 fun k => pc p q ↑k) x * (1 / ‖x - zax z‖)) (Kr (pv p q) ‖(WithLp.toLp 2 fun k => pc p q ↑k) - zax z‖)
    exact (((k (-1.274)).add (k 1.274)).mul (-6*ov p q)).cg (fun x => by rw [gm a b,vn]; ring) (by simp [Kr_kb (pp a b),nsq,zax,att]; /-> ⊢ 6 * (ov p q * kb (pv p q) (pc p q 0 ^ 2 + pc p q 1 ^ 2 + (pc p q 2 + 1.274) ^ 2) + ov p q * kb (pv p q) (pc p q 0 ^ 2 + pc p q 1 ^ 2 + (pc p q 2 - 1.274) ^ 2)) = 6 * ov p q * (kb (pv p q) (pc p q 0 ^ 2 + pc p q 1 ^ 2 + (pc p q 2 + 1.274) ^ 2) + kb (pv p q) (pc p q 0 ^ 2 + pc p q 1 ^ 2 + (pc p q 2 - 1.274) ^ 2)) -/ ring)
  --> ⊢ ∀ (a b c d : Fin (8 + 2)), HI (fun p => φ (↑a) p.1 * φ (↑b) p.1 * (φ (↑c) p.2 * φ (↑d) p.2) * (1 / ‖p.1 - p.2‖)) (mo ↑a ↑b ↑c ↑d)
  · intro a b e f; simp only [mul_assoc _ _ (1/_ : ℝ)]
    --> a b e f : Fin (8 + 2)
    --> ⊢ HI (fun p => φ (↑a) p.1 * φ (↑b) p.1 * (φ (↑e) p.2 * (φ (↑f) p.2 * (1 / ‖p.1 - p.2‖)))) (mo ↑a ↑b ↑e ↑f)
    have := B a b Prod.fst (fun x : Space×Space => φ e x.2*φ f x.2*(1/‖x.1-x.2‖)) (fun p q => bil (eri p q) (co e) (co f)) fun p q a b =>
      (B e f Prod.snd (fun x : Space×Space => g p x.1*g q x.1*(1/‖x.1-x.2‖)) (eri p q) fun r s e f =>
        ((NG_eri (pp a b) (pp e f) (WithLp.toLp 2 fun k => pc p q k) (WithLp.toLp 2 fun k => pc r s k)).mul (ov p q*ov r s)).cg (fun x => by rw [gm a b,gm e f]; ring) (by simp [eri,Kr_kb (add_pos (pp a b) (pp e f)),nsq,sum_range_succ])).cg (fun x => by ring) rfl
    --> this : HI (fun x => φ (↑a) x.1 * φ (↑b) x.1 * (φ (↑e) x.2 * φ (↑f) x.2 * (1 / ‖x.1 - x.2‖))) (bil (fun p q => bil (eri p q) (co ↑e) (co ↑f)) (co ↑a) (co ↑b))
    exact this.cg (fun x => by ring) rfl
end
noncomputable section
open MeasureTheory Real Function Finset
abbrev UI := unitInterval
def O1 (t : ℝ) := 0 < t ∧ t < 1
def Vr {X} [MeasureSpace X] (f : X → ℝ) := (∫ x, f x^2)-(∫ x, f x)^2
section
variable {X Y Z : Type} [MetricSpace X] [CompactSpace X] [MeasureSpace X] [BorelSpace X] [IsProbabilityMeasure (volume : Measure X)] [MetricSpace Y] [CompactSpace Y] [MeasureSpace Y] [BorelSpace Y] [IsProbabilityMeasure (volume : Measure Y)] [TopologicalSpace Z] [FirstCountableTopology Z] [LocallyCompactSpace Z]
lemma hc (f : X → ℝ) (h : Continuous f := by fun_prop) : HI f (∫ x, f x) := .of (h.integrable_of_hasCompactSupport (.of_compactSpace _))
lemma hk (c : ℝ) : HI (fun _ : X => c) c := ⟨by simp,by simp⟩
@[fun_prop] lemma cont_int {f : Z → X → ℝ} (h : Continuous fun p : Z×X => f p.1 p.2) : Continuous fun z => ∫ x, f z x := by
  simpa using continuous_parametric_integral_of_continuous (μ:=volume) (f:=f) h isCompact_univ
@[fun_prop] lemma cont_Vr {f : Z → X → ℝ} (h : Continuous fun p : Z×X => f p.1 p.2) : Continuous fun z => Vr (f z) := (cont_int (f:=fun z x => f z x^2) (h.pow 2)).sub ((cont_int h).pow 2)
lemma hvar (f : X → ℝ) (h : Continuous f := by fun_prop) : HI (fun x => (f x-∫ x, f x)^2) (Vr f) :=
  (((hc fun x => f x^2).sub ((hc f).mul (2*∫ x, f x))).add (hk ((∫ x, f x)^2))).cg (fun _ => by ring) (by unfold Vr; /-> ⊢ (∫ (x : X), f x ^ 2) - (∫ (x : X), f x) ^ 2 = ((∫ (x : X), f x ^ 2) - (2 * ∫ (x : X), f x) * ∫ (x : X), f x) + (∫ (x : X), f x) ^ 2 -/ ring)
lemma h2 (f : X → Y → ℝ) (h : Continuous fun p : X×Y => f p.1 p.2 := by fun_prop) : HI (fun p : X×Y => f p.1 p.2) (∫ x, ∫ y, f x y) := ⟨(hc _ h).i,integral_prod _ (hc _ h).i⟩
lemma h2' (f : X → Y → ℝ) (h : Continuous fun p : X×Y => f p.1 p.2 := by fun_prop) : HI (fun p : X×Y => f p.1 p.2) (∫ y, ∫ x, f x y) := ⟨(hc _ h).i,integral_prod_symm _ (hc _ h).i⟩
lemma var_avg (f : X → Y → ℝ) (h : Continuous fun p : X×Y => f p.1 p.2) : Vr (fun x => ∫ y, f x y) ≤ ∫ y, Vr fun x => f x y := by
  have a := (hvar fun x => ∫ y, f x y).le (hc fun x => ∫ y, (f x y-∫ x, f x y)^2) fun x => by
    --> x : X
    --> ⊢ ((∫ (y : Y), f x y) - ∫ (x : X) (y : Y), f x y) ^ 2 ≤ ∫ (y : Y), (f x y - ∫ (x : X), f x y) ^ 2
    have := (hvar fun y => f x y-∫ x, f x y).nn fun _ => sq_nonneg _
    --> this : 0 ≤ Vr fun y => f x y - ∫ (x : X), f x y
    rw [Vr,((hc fun y => f x y).sub (hc fun y => ∫ x, f x y)).e,←(h2' f).e,(h2 f).e] at this; /-> this : 0 ≤ (∫ (x_1 : Y), (f x x_1 - ∫ (x : X), f x x_1) ^ 2) - ((∫ (x_1 : Y), f x x_1) - ∫ (x : X) (y : Y), f x y) ^ 2 -/ linarith
  --> a : (Vr fun x => ∫ (y : Y), f x y) ≤ ∫ (x : X) (y : Y), (f x y - ∫ (x : X), f x y) ^ 2
  rw [←(h2 fun x y => (f x y-∫ x, f x y)^2).e,(h2' fun x y => (f x y-∫ x, f x y)^2).e] at a
  --> a : (Vr fun x => ∫ (y : Y), f x y) ≤ ∫ (y : Y) (x : X), (f x y - ∫ (x : X), f x y) ^ 2
  exact a.trans_eq (by congr 1; ext y; /-> y : Y  ⊢ ∫ (x : X), (f x y - ∫ (x : X), f x y) ^ 2 = Vr fun x => f x y -/ exact (hvar fun x => f x y).e)
lemma var_prod (f : X → Y → ℝ) (h : Continuous fun p : X×Y => f p.1 p.2) : Vr (fun p : X×Y => f p.1 p.2) ≤ (∫ y, Vr fun x => f x y)+∫ x, Vr fun y => f x y := by
  have a := var_avg f h
  --> a : (Vr fun x => ∫ (y : Y), f x y) ≤ ∫ (y : Y), Vr fun x => f x y
  have b := ((hc fun x => ∫ y, f x y^2).sub (hc fun x => (∫ y, f x y)^2)).e
  --> b : ∫ (x : X), (∫ (y : Y), f x y ^ 2) - (∫ (y : Y), f x y) ^ 2 = (∫ (x : X) (y : Y), f x y ^ 2) - ∫ (x : X), (∫ (y : Y), f x y) ^ 2
  simp only [Vr] at *; rw [(h2 f).e,(h2 fun x y => f x y^2).e]; /-> a : (∫ (x : X), (∫ (y : Y), f x y) ^ 2) - (∫ (x : X) (y : Y), f x y) ^ 2 ≤ ∫ (y : Y), (∫ (x : X), f x y ^ 2) - (∫ (x : X), f x y) ^ 2  ⊢ (∫ (x : X) (y : Y), f x y ^ 2) - (∫ (x : X) (y : Y), f x y) ^ 2 ≤ (∫ (y : Y), (∫ (x : X), f x y ^ 2) - (∫ (x : X), f x y) ^ 2) + ∫ (x : X), (∫ (x_1 : Y), f x x_1 ^ 2) - (∫ (x_1 : Y), f x x_1) ^ 2 -/ linarith
end
lemma ui_eq (f : ℝ → ℝ) : ∫ t : UI, f t = ∫ t in 0..1, f t := by
  rw [intervalIntegral.integral_of_le zero_le_one,←integral_Icc_eq_integral_Ioc]; exact integral_subtype measurableSet_Icc f
lemma ae_O1 : ∀ᵐ t : UI, O1 t := by
  filter_upwards [Measure.ae_ne volume (0:UI),Measure.ae_ne volume (1:UI)] with t a b
  --> t : ↑UI;  a : t ≠ 0;  b : t ≠ 1
  exact ⟨lt_of_le_of_ne' t.2.1 (by simpa using a),lt_of_le_of_ne t.2.2 (by simpa using b)⟩
lemma ftc_le {f g : ℝ → ℝ} {a b} (l : a ≤ b) (cf : Continuous f) (cg : Continuous g) (h : ∀ t, a < t → t < b → ∃ d, HasDerivAt f d t ∧ d ≤ g t) : f b-f a ≤ ∫ t in a..b, g t := by
  choose! d h k using h
  --> d : ℝ → ℝ;  h : ∀ (t : ℝ), a < t → t < b → HasDerivAt f (d t) t
  --> k : ∀ (t : ℝ), a < t → t < b → d t ≤ g t
  exact intervalIntegral.sub_le_integral_of_hasDeriv_right_of_le l cf.continuousOn (fun t p => (h t p.1 p.2).hasDerivWithinAt) cg.integrableOn_Icc fun t p => k t p.1 p.2
lemma mono_le (f : ℝ → ℝ) {a b} (l : a ≤ b) (cf : Continuous f) (h : ∀ t, a < t → t < b → ∃ d, HasDerivAt f d t ∧ d ≤ 0) : f b ≤ f a := by
  simpa using ftc_le l cf continuous_const h
lemma prim (g : ℝ → ℝ) (h : Continuous g := by fun_prop) : ∃ G : ℝ → ℝ, Continuous G ∧ (∀ t, HasDerivAt G (g t) t) ∧ G 0=0 ∧ G 1=∫ t : UI, g t :=
  have d (t) := (h.integral_hasStrictDerivAt 0 t).hasDerivAt
  ⟨_,continuous_iff_continuousAt.2 fun t => (d t).continuousAt,d,by simp,(ui_eq g).symm⟩
lemma poin0 (u g : ℝ → ℝ) (cu : Continuous u) (cg : Continuous g) (h : ∀ t, O1 t → ∃ d, HasDerivAt u d t ∧ d^2 ≤ g t) : Vr (fun t : UI => u t) ≤ ∫ t : UI, t.1*(1-t.1)/2*g t := by
  obtain ⟨A,cA,dA,A0,A1⟩ := prim g
  --> A : ℝ → ℝ;  cA : Continuous A;  dA : ∀ (t : ℝ), HasDerivAt A (g t) t;  A0 : A 0 = 0
  --> A1 : A 1 = ∫ (t : ↑UI), g ↑t
  obtain ⟨B,cB,dB,B0,B1⟩ := prim fun t => t*g t
  --> B : ℝ → ℝ;  cB : Continuous B;  dB : ∀ (t : ℝ), HasDerivAt B (t * g t) t;  B0 : B 0 = 0
  --> B1 : B 1 = ∫ (t : ↑UI), ↑t * g ↑t
  obtain ⟨C,cC,dC,C0,C1⟩ := prim fun t => t^2*g t
  --> C : ℝ → ℝ;  cC : Continuous C;  dC : ∀ (t : ℝ), HasDerivAt C (t ^ 2 * g t) t;  C0 : C 0 = 0
  --> C1 : C 1 = ∫ (t : ↑UI), ↑t ^ 2 * g ↑t
  obtain ⟨U,cU,dU,U0,U1⟩ := prim u
  --> U : ℝ → ℝ;  cU : Continuous U;  dU : ∀ (t : ℝ), HasDerivAt U (u t) t;  U0 : U 0 = 0
  --> U1 : U 1 = ∫ (t : ↑UI), u ↑t
  obtain ⟨V,cV,dV,V0,V1⟩ := prim fun t => u t^2
  --> V : ℝ → ℝ;  cV : Continuous V;  dV : ∀ (t : ℝ), HasDerivAt V (u t ^ 2) t;  V0 : V 0 = 0
  --> V1 : V 1 = ∫ (t : ↑UI), u ↑t ^ 2
  have a (x y : ℝ) (p : 0 < x) (q : x < y) (r : y < 1) : (u y-u x)^2 ≤ (y-x)*(A y-A x) := by
    have := discrim_le_zero (a:=y-x) (b:=-2*(u y-u x)) (c:=A y-A x) fun k => by
      --> k : ℝ  ⊢ 0 ≤ (y - x) * (k * k) + -2 * (u y - u x) * k + (A y - A x)
      have := mono_le (fun t => 2*k*u t-k^2*t-A t) q.le (by fun_prop) fun t a b => by
        --> t : ℝ;  a : x < t;  b : t < y  ⊢ ∃ d, HasDerivAt (fun t => 2 * k * u t - k ^ 2 * t - A t) d t ∧ d ≤ 0
        obtain ⟨d,e,l⟩ := h t ⟨p.trans a,b.trans r⟩
        --> d : ℝ;  e : HasDerivAt u d t;  l : d ^ 2 ≤ g t
        exact ⟨_,((e.const_mul _).sub ((hasDerivAt_id' t).const_mul _)).sub (dA t),by linarith [sq_nonneg (d-k)]⟩
      --> this : 2 * k * u y - k ^ 2 * y - A y ≤ 2 * k * u x - k ^ 2 * x - A x
      linarith
    --> this : discrim (y - x) (-2 * (u y - u x)) (A y - A x) ≤ 0
    unfold discrim at this; /-> this : (-2 * (u y - u x)) ^ 2 - 4 * (y - x) * (A y - A x) ≤ 0 -/ linarith
  have b (y : ℝ) (p : 0 < y) (q : y < 1) := mono_le (fun x => u y^2*x-2*u y*U x+V x-(y*x-x^2/2)*(A y-A x)-y*B x+C x/2) p.le (by fun_prop) fun x r s =>
    ⟨_,((((((hasDerivAt_id' x).const_mul _).sub ((dU x).const_mul _)).add (dV x)).sub ((((hasDerivAt_id' x).const_mul y).sub ((hasDerivAt_pow 2 x).div_const 2)).mul ((dA x).const_sub _))).sub ((dB x).const_mul y)).add ((dC x).div_const 2),by norm_num; /-> y : ℝ;  p : 0 < y;  q : y < 1;  x : ℝ;  r : 0 < x;  s : x < y  ⊢ u y ^ 2 - 2 * u y * u x + u x ^ 2 - ((y - x) * (A y - A x) + -((y * x - x ^ 2 / 2) * g x)) - y * (x * g x) + x ^ 2 * g x / 2 ≤ 0 -/ linarith [a x y r s q]⟩
  --> b : ∀ (y : ℝ), 0 < y → y < 1 → u y ^ 2 * y - 2 * u y * U y + V y - (y * y - y ^ 2 / 2) * (A y - A y) - y * B y + C y / 2 ≤ u y ^ 2 * 0 - 2 * u y * U 0 + V 0 - (y * 0 - 0 ^ 2 / 2) * (A y - A 0) - y * B 0 + C 0 / 2
  have c := mono_le (fun y => y*V y-U y*U y-y*(y*B y-C y)/2) zero_le_one (by fun_prop) fun y p q =>
    ⟨_,(((hasDerivAt_id' y).mul (dV y)).sub ((dU y).mul (dU y))).sub (((hasDerivAt_id' y).mul (((hasDerivAt_id' y).mul (dB y)).sub (dC y))).div_const 2),by have := b y p q; simp only [U0,V0,B0,C0,Pi.sub_apply,Pi.mul_apply] at this ⊢; /-> y : ℝ;  p : 0 < y;  q : y < 1;  this : u y ^ 2 * y - 2 * u y * U y + V y - (y * y - y ^ 2 / 2) * (A y - A y) - y * B y + C y / 2 ≤ u y ^ 2 * 0 - 2 * u y * 0 + 0 - (y * 0 - 0 ^ 2 / 2) * (A y - A 0) - y * 0 + 0 / 2  ⊢ 1 * V y + y * u y ^ 2 - (u y * U y + U y * u y) - (1 * (y * B y - C y) + y * (1 * B y + y * (y * g y) - y ^ 2 * g y)) / 2 ≤ 0 -/ linarith⟩
  --> c : 1 * V 1 - U 1 * U 1 - 1 * (1 * B 1 - C 1) / 2 ≤ 0 * V 0 - U 0 * U 0 - 0 * (0 * B 0 - C 0) / 2
  rw [((((hc fun t : UI => t.1*g t).sub (hc fun t : UI => t.1^2*g t)).mul (1/2)).cg (g:=fun t : UI => t.1*(1-t.1)/2*g t) (fun _ => by ring) rfl).e,Vr]
  --> ⊢ (∫ (x : ↑UI), u ↑x ^ 2) - (∫ (x : ↑UI), u ↑x) ^ 2 ≤ 1 / 2 * ((∫ (x : ↑UI), ↑x * g ↑x) - ∫ (x : ↑UI), ↑x ^ 2 * g ↑x)
  simp only [U0,U1,V1,B1,C1] at c; /-> c : ((1 * ∫ (t : ↑UI), u ↑t ^ 2) - (∫ (t : ↑UI), u ↑t) * ∫ (t : ↑UI), u ↑t) - 1 * ((1 * ∫ (t : ↑UI), ↑t * g ↑t) - ∫ (t : ↑UI), ↑t ^ 2 * g ↑t) / 2 ≤ 0 * V 0 - 0 * 0 - 0 * (0 * B 0 - C 0) / 2 -/ linarith
lemma poin (u g : ℝ → ℝ) (cu : Continuous u) (cg : Continuous g) (h : ∀ t, O1 t → ∃ d, HasDerivAt u d t ∧ t*(1-t)/2*d^2 ≤ g t) : Vr (fun t : UI => u t) ≤ ∫ t : UI, g t := by
  by_contra! c
  --> c : ∫ (t : ↑UI), g ↑t < Vr fun t => u ↑t  ⊢ False
  obtain ⟨e,e0,k,e1⟩ := ((ContinuousAt.eventually_lt (x₀:=(0:ℝ)) (f:=fun e => ∫ t : UI, g (e+(1-2*e)*t)) (g:=fun e => Vr fun t : UI => u (e+(1-2*e)*t)) (Continuous.continuousAt (by fun_prop)) (Continuous.continuousAt (by fun_prop)) (by simpa using c)).and (eventually_lt_nhds (show (0:ℝ) < 1/2 by norm_num))).exists_gt
  --> e : ℝ;  e0 : 0 < e;  k : ∫ (t : ↑UI), g (e + (1 - 2 * e) * ↑t) < Vr fun t => u (e + (1 - 2 * e) * ↑t)
  --> e1 : e < 1 / 2
  have ee : 0 < e*(1-e)/2 := by nlinarith
  have p (t : ℝ) : 0 < max (t*(1-t)/2) (e*(1-e)/2) := lt_max_of_lt_right ee
  have o (t) (a : O1 t) : O1 (e+(1-2*e)*t) := by obtain ⟨a,b⟩ := a; /-> a : 0 < t;  b : t < 1 -/ constructor <;> nlinarith
  have cG : Continuous fun t => g (e+(1-2*e)*t)/max (t*(1-t)/2) (e*(1-e)/2) := Continuous.div (by fun_prop) (by fun_prop) fun t => (p t).ne'
  refine k.not_ge ((poin0 (fun t => u (e+(1-2*e)*t)) _ (by fun_prop) cG fun t a => ?_).trans (integral_mono_ae (hc _ (Continuous.mul (by fun_prop) (cG.comp continuous_subtype_val))).i (hc fun t : UI => g (e+(1-2*e)*t)).i (ae_O1.mono fun t a => ?_)))
  --> t : ℝ;  a : O1 t
  --> ⊢ ∃ d, HasDerivAt (fun t => u (e + (1 - 2 * e) * t)) d t ∧ d ^ 2 ≤ g (e + (1 - 2 * e) * t) / max (t * (1 - t) / 2) (e * (1 - e) / 2)
  · obtain ⟨d,D,l⟩ := h _ (o t a)
    --> d : ℝ;  D : HasDerivAt u d (e + (1 - 2 * e) * t)
    --> l : (e + (1 - 2 * e) * t) * (1 - (e + (1 - 2 * e) * t)) / 2 * d ^ 2 ≤ g (e + (1 - 2 * e) * t)
    refine ⟨_,D.comp t (((hasDerivAt_id' t).const_mul (1-2*e)).const_add e),?_⟩
    --> ⊢ (d * ((1 - 2 * e) * 1)) ^ 2 ≤ g (e + (1 - 2 * e) * t) / max (t * (1 - t) / 2) (e * (1 - e) / 2)
    have : (1-2*e)^2*max (t*(1-t)/2) (e*(1-e)/2) ≤ (e+(1-2*e)*t)*(1-(e+(1-2*e)*t))/2 := by
      rcases max_choice (t*(1-t)/2) (e*(1-e)/2) with m|m <;> rw [m] <;> linarith [mul_pos ee ee,mul_nonneg (sq_nonneg (1-2*e)) (mul_pos a.1 (sub_pos.2 a.2)).le]
    rw [le_div_iff₀ (p t)]; /-> ⊢ (d * ((1 - 2 * e) * 1)) ^ 2 * max (t * (1 - t) / 2) (e * (1 - e) / 2) ≤ g (e + (1 - 2 * e) * t) -/ linarith [mul_le_mul_of_nonneg_right this (sq_nonneg d)]
  --> t : ↑UI;  a : O1 ↑t
  --> ⊢ (fun t => ↑t * (1 - ↑t) / 2 * (g (e + (1 - 2 * e) * ↑t) / max (↑t * (1 - ↑t) / 2) (e * (1 - e) / 2))) t ≤ (fun t => g (e + (1 - 2 * e) * ↑t)) t
  · obtain ⟨d,D,l⟩ := h _ (o t a)
    --> d : ℝ;  D : HasDerivAt u d (e + (1 - 2 * e) * ↑t)
    --> l : (e + (1 - 2 * e) * ↑t) * (1 - (e + (1 - 2 * e) * ↑t)) / 2 * d ^ 2 ≤ g (e + (1 - 2 * e) * ↑t)
    have : 0 ≤ g (e+(1-2*e)*t) := le_trans (mul_nonneg (half_pos (mul_pos (o t a).1 (sub_pos.2 (o t a).2))).le (sq_nonneg d)) l
    beta_reduce; rw [←mul_div_assoc,div_le_iff₀' (p t)]; /-> ⊢ ↑t * (1 - ↑t) / 2 * g (e + (1 - 2 * e) * ↑t) ≤ … * g (e + (1 - 2 * e) * ↑t) -/ exact mul_le_mul_of_nonneg_right (le_max_left _ _) this
lemma wirt (u d : ℝ → ℝ) (cu : Continuous u) (cd : Continuous d) (h : ∀ t, HasDerivAt u (2*π*d t) t) (p : u 1=u 0) : Vr (fun t : UI => u t) ≤ ∫ t : UI, d t^2 := by
  have P (f : ℝ → ℝ) (c : Continuous f) : HasSum (fun n => ‖fourierCoeffOn zero_lt_one (fun t => (f t : ℂ)) n‖^2) (∫ t : UI, f t^2) := by
    rw [ui_eq fun t => f t^2]
    --> ⊢ HasSum (fun n => ‖fourierCoeffOn ⋯ (fun t => ↑(f t)) n‖ ^ 2) (∫ (t : ℝ) in 0..1, f t ^ 2)
    simpa using hasSum_sq_fourierCoeffOn zero_lt_one (f:=fun t => (f t : ℂ)) ((memLp_two_iff_integrable_sq_norm (by fun_prop)).2 (Continuous.integrableOn_Ioc (by fun_prop)))
  rw [Vr,sub_le_iff_le_add]; refine hasSum_le (fun n => ?_) (P u cu) ((P d cd).add (hasSum_ite_eq 0 _))
  --> n : ℤ
  --> ⊢ ‖fourierCoeffOn ⋯ (fun t => ↑(u t)) n‖ ^ 2 ≤ ‖fourierCoeffOn ⋯ (fun t => ↑(d t)) n‖ ^ 2 + if n = 0 then (∫ (x : ↑UI), u ↑x) ^ 2 else 0
  by_cases z : n=0
  --> z : n = 0
  · have : fourierCoeffOn zero_lt_one (fun t => (u t : ℂ)) 0 = (∫ t : UI, u t : ℝ) := by simp [fourierCoeffOn_eq_integral,ui_eq,intervalIntegral.integral_ofReal]
    simp [z,this]
  --> z : ¬n = 0
  rw [fourierCoeffOn_of_hasDerivAt zero_lt_one z (fun t _ => (h t).ofReal_comp) (Continuous.intervalIntegrable (by fun_prop) _ _),if_neg z,add_zero]
  --> ⊢ ‖1 / (-2 * ↑π * Complex.I * ↑n) * ((fourier (-n)) ↑0 * (↑(u 1) - ↑(u 0)) - (↑1 - ↑0) * fourierCoeffOn ⋯ (fun t => ↑(2 * π * d t)) n)‖ ^ 2 ≤ …
  gcongr
  --> ⊢ ‖1 / (-2 * ↑π * Complex.I * ↑n) * ((fourier (-n)) ↑0 * (↑(u 1) - ↑(u 0)) - (↑1 - ↑0) * fourierCoeffOn ⋯ (fun t => ↑(2 * π * d t)) n)‖ ≤ ‖fourierCoeffOn ⋯ (fun t => ↑(d t)) n‖
  have : (1:ℝ) ≤ |(n:ℝ)| := by exact_mod_cast Int.one_le_abs z
  simp [p,fourierCoeffOn.const_mul,abs_of_pos pi_pos]
  --> ⊢ |↑n|⁻¹ * (π⁻¹ * 2⁻¹) * (2 * π * ‖fourierCoeffOn ⋯ (fun x => ↑(d x)) n‖) ≤ …
  generalize hx : ‖fourierCoeffOn zero_lt_one (fun t => (d t : ℂ)) n‖ = x
  --> x : ℝ;  hx : ‖fourierCoeffOn ⋯ (fun t => ↑(d t)) n‖ = x  ⊢ |↑n|⁻¹ * (π⁻¹ * 2⁻¹) * (2 * π * x) ≤ x
  have : 0 ≤ x := hx ▸ norm_nonneg _
  field_simp; /-> ⊢ x ≤ |↑n| * x -/ nlinarith
def DirOK (pL pR u0 u1 ka c P t s : ℝ) := 0 < u0+u1*(s-0.5) ∧ 0 ≤ ka ∧ ka ≤ 1 ∧ c*(t*(1-t)/2) ≤ ka*P ∧ pL*(1-t)+pR*t ≤ (1-ka)*(u0+u1*(s-0.5))*P
def flx (pL pR u0 aL aR eL eR u : ℝ) := pL*(2*aL*(u-eL)-u0*aL^2/2)+pR*(2*aR*(eR-u)-u0*aR^2/2)
lemma hid : HI (fun t : UI => t.1-0.5) 0 := ((hc fun t : UI => t.1).sub (hk 0.5)).cg (fun _ => rfl) (by rw [ui_eq fun t => t]; /-> ⊢ 0 = (∫ (t : ℝ) in 0..1, t) - 0.5 -/ norm_num)
def Dir (pL pR u0 u1 ka c : ℝ) (U G : ℝ → ℝ → ℝ) := 0 ≤ pL ∧ 0 ≤ pR ∧ ∀ t s, O1 t → O1 s → ∃ d P, HasDerivAt (fun t => U t s) d t ∧ P*d^2 ≤ G t s ∧ DirOK pL pR u0 u1 ka c P t s
lemma Dir.le {pL pR u0 u1 ka c U G} (h : Dir pL pR u0 u1 ka c U G) (c0 : 0 < c) (cU : Continuous fun p : ℝ×ℝ => U p.1 p.2) (cG : Continuous fun p : ℝ×ℝ => G p.1 p.2) (aL aR) :
    c*(∫ s : UI, Vr fun t : UI => U t s)+flx pL pR u0 aL aR (∫ s : UI, U 0 s) (∫ s : UI, U 1 s) (∫ s : UI, ∫ t : UI, U t s) ≤ ∫ s : UI, ∫ t : UI, G t s := by
  obtain ⟨L,R,h⟩ := h
  --> L : 0 ≤ pL;  R : 0 ≤ pR
  --> h : ∀ (t s : ℝ), O1 t → O1 s → ∃ d P, HasDerivAt (fun t => U t s) d t ∧ P * d ^ 2 ≤ G t s ∧ DirOK pL pR u0 u1 ka c P t s
  have I := (((((hc fun s : UI => ∫ t : UI, U t s).mul (2*pL*aL-2*pR*aR)).sub ((hc fun s : UI => U 0 s).mul (2*pL*aL))).add ((hc fun s : UI => U 1 s).mul (2*pR*aR))).sub (((hk u0).add (hid.mul u1)).mul ((pL*aL^2+pR*aR^2)/2))).add ((hc fun s : UI => Vr fun t : UI => U t s).mul c)
  refine le_trans (by rw [I.e,flx]; linarith) (integral_mono_ae I.i (hc fun s : UI => ∫ t : UI, G t s).i (ae_O1.mono fun s os => ?_))
  --> s : ↑UI;  os : O1 ↑s
  --> ⊢ (fun x => ((2 * pL * aL - 2 * pR * aR) * ∫ (t : ↑UI), U ↑t ↑x) - 2 * pL * aL * U 0 ↑x + 2 * pR * aR * U 1 ↑x - (pL * aL ^ 2 + pR * aR ^ 2) / 2 * (u0 + u1 * (↑x - 0.5)) + c * Vr fun t => U ↑t ↑x) s ≤ (fun s => ∫ (t : ↑UI), G ↑t ↑s) s
  have a := poin (fun t => U t s) (fun t => ka*G t s/c) (by fun_prop) (by fun_prop) fun t ot => by
    --> t : ℝ;  ot : O1 t
    --> ⊢ ∃ d, HasDerivAt (fun t => U t ↑s) d t ∧ t * (1 - t) / 2 * d ^ 2 ≤ ka * G t ↑s / c
    obtain ⟨d,P,D,l,_,k,_,e,_⟩ := h t s ot os
    --> d P : ℝ;  D : HasDerivAt (fun t => U t ↑s) d t;  l : P * d ^ 2 ≤ G t ↑s
    --> left✝¹ : 0 < u0 + u1 * (↑s - 0.5);  k : 0 ≤ ka;  left✝ : ka ≤ 1;  e : c * (t * (1 - t) / 2) ≤ ka * P
    --> right✝ : pL * (1 - t) + pR * t ≤ (1 - ka) * (u0 + u1 * (↑s - 0.5)) * P
    refine ⟨d,D,?_⟩; rw [le_div_iff₀ c0]; /-> ⊢ t * (1 - t) / 2 * d ^ 2 * c ≤ ka * G t ↑s -/ linarith [mul_le_mul_of_nonneg_left l k,mul_le_mul_of_nonneg_left e (sq_nonneg d)]
  --> a : (Vr fun t => U ↑t ↑s) ≤ ∫ (t : ↑UI), ka * G ↑t ↑s / c
  rw [integral_div,integral_const_mul,le_div_iff₀ c0] at a
  --> a : (Vr fun t => U ↑t ↑s) * c ≤ ka * ∫ (a : ↑UI), G ↑a ↑s
  have b := ftc_le (f:=fun t => 2*((pL*aL+(pR*aR-pL*aL)*t)*U t s)) (g:=fun t => (1-ka)*G t s+2*(pR*aR-pL*aL)*U t s+(u0+u1*(s-0.5))*((pL*aL^2+pR*aR^2)/2+(pR*aR^2-pL*aL^2)*(t-0.5))) zero_le_one (by fun_prop) (by fun_prop) fun t p q => by
    --> t : ℝ;  p : 0 < t;  q : t < 1
    --> ⊢ ∃ d, HasDerivAt (fun t => 2 * ((pL * aL + (pR * aR - pL * aL) * t) * U t ↑s)) d t ∧ d ≤ (1 - ka) * G t ↑s + 2 * (pR * aR - pL * aL) * U t ↑s + (u0 + u1 * (↑s - 0.5)) * ((pL * aL ^ 2 + pR * aR ^ 2) / 2 + (pR * aR ^ 2 - pL * aL ^ 2) * (t - 0.5))
    obtain ⟨d,P,D,l,T,_,k,_,e⟩ := h t s ⟨p,q⟩ os
    --> d P : ℝ;  D : HasDerivAt (fun t => U t ↑s) d t;  l : P * d ^ 2 ≤ G t ↑s;  T : 0 < u0 + u1 * (↑s - 0.5)
    --> left✝¹ : 0 ≤ ka;  k : ka ≤ 1;  left✝ : c * (t * (1 - t) / 2) ≤ ka * P
    --> e : pL * (1 - t) + pR * t ≤ (1 - ka) * (u0 + u1 * (↑s - 0.5)) * P
    refine ⟨_,((((hasDerivAt_id' t).const_mul _).const_add _).mul D).const_mul 2,?_⟩
    --> ⊢ 2 * ((pR * aR - pL * aL) * 1 * U t ↑s + (pL * aL + (pR * aR - pL * aL) * t) * d) ≤ …
    generalize u0+u1*(s-0.5) = τ at *
    --> τ : ℝ;  T : 0 < τ;  e : pL * (1 - t) + pR * t ≤ (1 - ka) * τ * P
    --> ⊢ 2 * ((pR * aR - pL * aL) * 1 * U t ↑s + (pL * aL + (pR * aR - pL * aL) * t) * d) ≤ (1 - ka) * G t ↑s + 2 * (pR * aR - pL * aL) * U t ↑s + τ * ((pL * aL ^ 2 + pR * aR ^ 2) / 2 + (pR * aR ^ 2 - pL * aL ^ 2) * (t - 0.5))
    refine le_of_mul_le_mul_left ?_ T
    --> ⊢ τ * (2 * …) ≤ τ * (… + …)
    linarith [mul_le_mul_of_nonneg_left l (mul_nonneg (sub_nonneg.2 k) T.le),mul_le_mul_of_nonneg_left e (sq_nonneg d),mul_nonneg (mul_nonneg L (sub_pos.2 q).le) (sq_nonneg (d-τ*aL)),mul_nonneg (mul_nonneg R p.le) (sq_nonneg (d-τ*aR))]
  --> b : 2 * ((pL * aL + (pR * aR - pL * aL) * 1) * U 1 ↑s) - 2 * ((pL * aL + (pR * aR - pL * aL) * 0) * U 0 ↑s) ≤ ∫ (t : ℝ) in 0..1, (1 - ka) * G t ↑s + 2 * (pR * aR - pL * aL) * U t ↑s + (u0 + u1 * (↑s - 0.5)) * ((pL * aL ^ 2 + pR * aR ^ 2) / 2 + (pR * aR ^ 2 - pL * aL ^ 2) * (t - 0.5))
  rw [←ui_eq,((((hc fun t : UI => G t s).mul _).add ((hc fun t : UI => U t s).mul _)).add (((hk _).add (hid.mul _)).mul _)).e] at b
  --> b : … ≤ (((1 - ka) * ∫ (x : ↑UI), G ↑x ↑s) + 2 * (pR * aR - pL * aL) * ∫ (x : ↑UI), U ↑x ↑s) + (u0 + u1 * (↑s - 0.5)) * ((pL * aL ^ 2 + pR * aR ^ 2) / 2 + (pR * aR ^ 2 - pL * aL ^ 2) * 0)
  beta_reduce; /-> ⊢ (((2 * pL * aL - 2 * pR * aR) * ∫ (t : ↑UI), U ↑t ↑s) - 2 * pL * aL * U 0 ↑s + 2 * pR * aR * U 1 ↑s - (pL * aL ^ 2 + pR * aR ^ 2) / 2 * (u0 + u1 * (↑s - 0.5)) + c * Vr fun t => U ↑t ↑s) ≤ ∫ (t : ↑UI), G ↑t ↑s -/ linarith
lemma cell2 {pL pR u0 u1 ka qL qR v0 v1 kb c} {U G H : ℝ → ℝ → ℝ} (h : Dir pL pR u0 u1 ka c U G) (k : Dir qL qR v0 v1 kb c (fun s t => U t s) (fun s t => H t s)) (c0 : 0 < c) (cU : Continuous fun p : ℝ×ℝ => U p.1 p.2) (cG : Continuous fun p : ℝ×ℝ => G p.1 p.2) (cH : Continuous fun p : ℝ×ℝ => H p.1 p.2) {q0 q1 q2 e : ℝ} (e0 : 0 < e) (o : ((|q1|+|q2|)/2)^2 ≤ e*(q0-(|q1|+|q2|)/2+c)) (aL aR bL bR) :
    (q0-e)*(∫ p : UI×UI, U p.1 p.2)^2+flx pL pR u0 aL aR (∫ s : UI, U 0 s) (∫ s : UI, U 1 s) (∫ p : UI×UI, U p.1 p.2)+flx qL qR v0 bL bR (∫ t : UI, U t 0) (∫ t : UI, U t 1) (∫ p : UI×UI, U p.1 p.2)
      ≤ ∫ p : UI×UI, G p.1 p.2+H p.1 p.2+(q0+q1*(p.1.1-0.5)+q2*(p.2.1-0.5))*U p.1 p.2^2 := by
  have a := h.le c0 cU cG aL aR
  --> a : (c * ∫ (s : ↑UI), Vr fun t => U ↑t ↑s) + flx pL pR u0 aL aR (∫ (s : ↑UI), U 0 ↑s) (∫ (s : ↑UI), U 1 ↑s) (∫ (s : ↑UI) (t : ↑UI), U ↑t ↑s) ≤ ∫ (s : ↑UI) (t : ↑UI), G ↑t ↑s
  have b := k.le c0 (by fun_prop) (by fun_prop) bL bR
  --> b : (c * ∫ (s : ↑UI), Vr fun t => U ↑s ↑t) + flx qL qR v0 bL bR (∫ (s : ↑UI), U (↑s) 0) (∫ (s : ↑UI), U (↑s) 1) (∫ (s : ↑UI) (t : ↑UI), U ↑s ↑t) ≤ ∫ (s : ↑UI) (t : ↑UI), H ↑s ↑t
  rw [←(h2' fun t s : UI => U t s).e] at a; rw [←(h2 fun t s : UI => U t s).e] at b
  --> a : … + flx pL pR u0 aL aR (∫ (s : ↑UI), U 0 ↑s) (∫ (s : ↑UI), U 1 ↑s) (∫ (x : ↑UI × ↑UI), U ↑x.1 ↑x.2) ≤ ∫ (s : ↑UI) (t : ↑UI), G ↑t ↑s
  --> b : … + flx qL qR v0 bL bR (∫ (s : ↑UI), U (↑s) 0) (∫ (s : ↑UI), U (↑s) 1) (∫ (x : ↑UI × ↑UI), U ↑x.1 ↑x.2) ≤ ∫ (s : ↑UI) (t : ↑UI), H ↑s ↑t
  have v := mul_le_mul_of_nonneg_left (var_prod (fun t s : UI => U t s) (by fun_prop)) c0.le
  --> v : (c * Vr fun p => U ↑p.1 ↑p.2) ≤ c * ((∫ (y : ↑UI), Vr fun x => U ↑x ↑y) + ∫ (x : ↑UI), Vr fun y => U ↑x ↑y)
  have V := hvar fun p : UI×UI => U p.1 p.2
  --> V : HI (fun x => (U ↑x.1 ↑x.2 - ∫ (x : ↑UI × ↑UI), U ↑x.1 ↑x.2) ^ 2) (Vr fun p => U ↑p.1 ↑p.2)
  have M := hc fun p : UI×UI => U p.1 p.2
  --> M : HI (fun p => U ↑p.1 ↑p.2) (∫ (x : ↑UI × ↑UI), U ↑x.1 ↑x.2)
  generalize (∫ p : UI×UI, U p.1 p.2) = u at *
  --> u : ℝ
  --> a : … + flx pL pR u0 aL aR (∫ (s : ↑UI), U 0 ↑s) (∫ (s : ↑UI), U 1 ↑s) u ≤ ∫ (s : ↑UI) (t : ↑UI), G ↑t ↑s
  --> b : … + flx qL qR v0 bL bR (∫ (s : ↑UI), U (↑s) 0) (∫ (s : ↑UI), U (↑s) 1) u ≤ ∫ (s : ↑UI) (t : ↑UI), H ↑s ↑t
  --> V : HI (fun x => (U ↑x.1 ↑x.2 - u) ^ 2) (Vr fun p => U ↑p.1 ↑p.2);  M : HI (fun p => U ↑p.1 ↑p.2) u
  --> ⊢ (q0 - e) * u ^ 2 + flx pL pR u0 aL aR (∫ (s : ↑UI), U 0 ↑s) (∫ (s : ↑UI), U 1 ↑s) u + flx qL qR v0 bL bR (∫ (t : ↑UI), U (↑t) 0) (∫ (t : ↑UI), U (↑t) 1) u ≤ …
  have := (((((((h2' fun t s : UI => G t s).add (h2 fun t s : UI => H t s)).add (M.mul (2*q0*u))).sub (hk ((q0+e)*u^2))).sub (V.mul c)).add ((hid.prod (hk (X:=UI) 1)).mul (q1*u^2))).add (((hk (X:=UI) 1).prod hid).mul (q2*u^2))).le
    (hc fun p : UI×UI => G p.1 p.2+H p.1 p.2+(q0+q1*(p.1.1-0.5)+q2*(p.2.1-0.5))*U p.1 p.2^2) fun p => by
      --> p : ↑UI × ↑UI
      --> ⊢ G ↑p.1 ↑p.2 + H ↑p.1 ↑p.2 + 2 * q0 * u * U ↑p.1 ↑p.2 - (q0 + e) * u ^ 2 - c * (U ↑p.1 ↑p.2 - u) ^ 2 + q1 * u ^ 2 * ((↑p.1 - 0.5) * 1) + q2 * u ^ 2 * (1 * (↑p.2 - 0.5)) ≤ …
      have ab (q : ℝ) (t : UI) : |q*(t.1-0.5)| ≤ |q| *(1/2) := by rw [abs_mul]; gcongr; rw [abs_le]; /-> ⊢ -(1 / 2) ≤ ↑t - 0.5 ∧ ↑t - 0.5 ≤ 1 / 2 -/ constructor <;> linarith [t.2.1,t.2.2]
      obtain ⟨r,hr⟩ : ∃ r, r=q1*(p.1.1-0.5)+q2*(p.2.1-0.5) := ⟨_,rfl⟩
      have l : |r| ≤ (|q1|+|q2|)/2 := by rw [hr]; /-> ⊢ |q1 * (↑p.1 - 0.5) + q2 * (↑p.2 - 0.5)| ≤ (|q1| + |q2|) / 2 -/ exact (abs_add_le _ _).trans (by linarith [ab q1 p.1,ab q2 p.2])
      rw [abs_le] at l
      --> l : -((|q1| + |q2|) / 2) ≤ r ∧ r ≤ (|q1| + |q2|) / 2
      have m : r^2 ≤ e*(q0+r+c) := by linarith [sq_le_sq' l.1 l.2,mul_le_mul_of_nonneg_left l.1 e0.le]
      have (d : ℝ) : 0 ≤ e*u^2+2*r*u*d+(q0+r+c)*d^2 := nonneg_of_mul_nonneg_right (by linarith [sq_nonneg (e*u+r*d),mul_le_mul_of_nonneg_left m (sq_nonneg d)]) e0
      subst hr; /-> l : -((|q1| + |q2|) / 2) ≤ q1 * (↑p.1 - 0.5) + q2 * (↑p.2 - 0.5) ∧ q1 * (↑p.1 - 0.5) + q2 * (↑p.2 - 0.5) ≤ (|q1| + |q2|) / 2;  m : (q1 * (↑p.1 - 0.5) + q2 * (↑p.2 - 0.5)) ^ 2 ≤ e * (q0 + (q1 * (↑p.1 - 0.5) + q2 * (↑p.2 - 0.5)) + c);  this : ∀ (d : ℝ), 0 ≤ e * u ^ 2 + 2 * (q1 * (↑p.1 - 0.5) + q2 * (↑p.2 - 0.5)) * u * d + (q0 + (q1 * (↑p.1 - 0.5) + q2 * (↑p.2 - 0.5)) + c) * d ^ 2 -/ linarith [this (U p.1 p.2-u)]
  --> this : (((∫ (y : ↑UI) (x : ↑UI), G ↑x ↑y) + ∫ (x : ↑UI) (y : ↑UI), H ↑x ↑y) + 2 * q0 * u * u - (q0 + e) * u ^ 2 - c * Vr fun p => U ↑p.1 ↑p.2) + q1 * u ^ 2 * (0 * 1) + q2 * u ^ 2 * (1 * 0) ≤ ∫ (x : ↑UI × ↑UI), G ↑x.1 ↑x.2 + H ↑x.1 ↑x.2 + (q0 + q1 * (↑x.1 - 0.5) + q2 * (↑x.2 - 0.5)) * U ↑x.1 ↑x.2 ^ 2
  linarith
def fa (τ u : ℕ → ℝ) (i) := 2*(u i-u (i-1))/(τ i+τ (i-1))
lemma flx_sum (n) (p τ e u : ℕ → ℝ) (p0 : p 0=0) (pn : p n=0) : ∑ i∈range n, flx (p i) (p (i+1)) (τ i) (fa τ u i) (fa τ u (i+1)) (e i) (e (i+1)) (u i) = ∑ i∈range n, 2*p i/(τ i+τ (i-1))*(u i-u (i-1))^2 := by
  rw [←sub_eq_zero,←sum_sub_distrib]
  --> ⊢ ∑ x ∈ range n, (flx (p x) (p (x + 1)) (τ x) (fa τ u x) (fa τ u (x + 1)) (e x) (e (x + 1)) (u x) - 2 * p x / (τ x + τ (x - 1)) * (u x - u (x - 1)) ^ 2) = 0
  refine Eq.trans (sum_congr rfl fun i _ => ?_) ((sum_range_sub (fun i => p i*(2*fa τ u i*(e i-u (i-1))-τ (i-1)*fa τ u i^2/2)) n).trans (by simp [p0,pn]))
  --> i : ℕ;  x✝ : i ∈ range n
  --> ⊢ flx (p i) (p (i + 1)) (τ i) (fa τ u i) (fa τ u (i + 1)) (e i) (e (i + 1)) (u i) - 2 * p i / (τ i + τ (i - 1)) * (u i - u (i - 1)) ^ 2 = p (i + 1) * (2 * fa τ u (i + 1) * (e (i + 1) - u (i + 1 - 1)) - τ (i + 1 - 1) * fa τ u (i + 1) ^ 2 / 2) - p i * (2 * fa τ u i * (e i - u (i - 1)) - τ (i - 1) * fa τ u i ^ 2 / 2)
  simp only [flx,Nat.add_sub_cancel]; generalize fa τ u (i+1)=b; unfold fa
  --> b : ℝ
  --> ⊢ p i * (2 * (2 * (u i - u (i - 1)) / (τ i + τ (i - 1))) * (u i - e i) - τ i * (2 * (u i - u (i - 1)) / (τ i + τ (i - 1))) ^ 2 / 2) + p (i + 1) * (2 * b * (e (i + 1) - u i) - τ i * b ^ 2 / 2) - … = p (i + 1) * (2 * b * (e (i + 1) - u i) - τ i * b ^ 2 / 2) - p i * (2 * (2 * (u i - u (i - 1)) / (τ i + τ (i - 1))) * (e i - u (i - 1)) - τ (i - 1) * (2 * (u i - u (i - 1)) / (τ i + τ (i - 1))) ^ 2 / 2)
  by_cases z : τ i+τ (i-1)=0; simp [z]; field_simp; /-> z : ¬τ i + τ (i - 1) = 0  ⊢ (long) -/ ring
lemma barta (n) (w v u : ℕ → ℝ) (w0 : w 0=0) (wn : w n=0) (h : ∀ i < n, 0 < v i ∧ 0 ≤ w i) : ∑ i∈range n, (w i*(1-v (i-1)/v i)+w (i+1)*(1-v (i+1)/v i))*u i^2 ≤ ∑ i∈range n, w i*(u i-u (i-1))^2 := by
  rw [←sub_nonpos,←sum_sub_distrib]
  --> ⊢ ∑ x ∈ range n, ((w x * (1 - v (x - 1) / v x) + w (x + 1) * (1 - v (x + 1) / v x)) * u x ^ 2 - w x * (u x - u (x - 1)) ^ 2) ≤ 0
  refine (sum_le_sum fun i hi => ?_).trans_eq ((sum_range_sub (fun i => w i*(1-v i/v (i-1))*u (i-1)^2) n).trans (by simp [w0,wn]))
  --> i : ℕ;  hi : i ∈ range n
  --> ⊢ (w i * (1 - v (i - 1) / v i) + w (i + 1) * (1 - v (i + 1) / v i)) * u i ^ 2 - w i * (u i - u (i - 1)) ^ 2 ≤ w (i + 1) * (1 - v (i + 1) / v (i + 1 - 1)) * u (i + 1 - 1) ^ 2 - w i * (1 - v i / v (i - 1)) * u (i - 1) ^ 2
  rw [mem_range] at hi; obtain ⟨a,b⟩ := h i hi; have c := (h (i-1) (by omega)).1
  --> hi : i < n;  a : 0 < v i;  b : 0 ≤ w i;  c : 0 < v (i - 1)
  have : 2*u i*u (i-1) ≤ v (i-1)/v i*u i^2+v i/v (i-1)*u (i-1)^2 := by field_simp; /-> ⊢ 2 * u i * u (i - 1) * v (i - 1) * v i ≤ u i ^ 2 * v (i - 1) ^ 2 + u (i - 1) ^ 2 * v i ^ 2 -/ linarith [sq_nonneg (v (i-1)*u i-v i*u (i-1))]
  simp only [Nat.add_sub_cancel]; /-> ⊢ … ≤ w (i + 1) * (1 - v (i + 1) / v i) * u i ^ 2 - … -/ linarith [mul_le_mul_of_nonneg_left this b]
open Numerics
def colF (c i) (u v : ℕ → ℝ) := ∑ j∈range n2, ((cd c i j 0-cd c i j 3)*u j^2+wx c i j*(u j-v j)^2+wy c i j*(u j-u (j-1))^2)
def Form (c) (u : ℕ → ℕ → ℝ) := ∑ i∈range n1, colF c i (u i) (u (i-1))
def QF (n) (x : ℕ → ℝ) (M : ℕ → ℕ → ℝ) := ∑ a∈range n, ∑ b∈range n, x a*M a b*x b
lemma QF_add (n x) (A B : ℕ → ℕ → ℝ) : QF n x (fun a b => A a b+B a b) = QF n x A+QF n x B := by simp only [QF,mul_add,add_mul,sum_add_distrib]
lemma sum_lt {m n} (h : m ≤ n) (f : ℕ → ℝ) : ∑ a∈range n, (if a < m then f a else 0) = ∑ a∈range m, f a := by rw [←sum_filter]; congr 1; ext a; simp; omega
lemma QF_pi {m n} (h : m ≤ n) (x w : ℕ → ℝ) (p : ℕ → ℕ) (hp : ∀ a < m, p a < n) : QF n x (fun a b => if b=p a then (if a < m then w a else 0) else 0) = ∑ a∈range m, x a*w a*x (p a) := by
  rw [←sum_lt h]; refine sum_congr rfl fun a _ => ?_
  --> a : ℕ;  x✝ : a ∈ range n
  --> ⊢ ∑ b ∈ range n, x a * (fun a b => …) a b * x b = if a < m then x a * w a * x (p a) else 0
  by_cases k : a < m <;> simp [k,hp]
lemma QF_lap {m n} (h : m ≤ n) (x w : ℕ → ℝ) (p : ℕ → ℕ) (hp : ∀ a < m, p a < n) : QF n x (fun a b => if b=a then ∑ j∈range m, ((if a=j then w j else 0)+(if a=p j then w j else 0)) else 0) = ∑ a∈range m, w a*(x a^2+x (p a)^2) := by
  simp +contextual only [QF,mul_ite,ite_mul,mul_zero,zero_mul,sum_ite_eq',if_true]; simp only [mul_sum,sum_mul]
  --> ⊢ ∑ x_1 ∈ range n, ∑ i ∈ range m, x x_1 * ((if x_1 = i then w i else 0) + if x_1 = p i then w i else 0) * x x_1 = …
  rw [sum_comm]; refine sum_congr rfl fun j hj => ?_; rw [mem_range] at hj
  --> j : ℕ;  hj : j < m
  --> ⊢ ∑ x_1 ∈ range n, x x_1 * ((if x_1 = j then w j else 0) + if x_1 = p j then w j else 0) * x x_1 = w j * (x j ^ 2 + x (p j) ^ 2)
  simp [mul_add,add_mul,sum_add_distrib,hp j hj,hj.trans_le h]; /-> ⊢ x j * w j * x j + x (p j) * w j * x (p j) = w j * x j ^ 2 + w j * x (p j) ^ 2 -/ ring
lemma riccati (c) (w0 : ∀ j < n2, wx c 0 j=0) (F : psd NS fun a b => (if b=a then (if a < n2 then 0 else 1) else 0) + -Pm c n1 a b) (H : ∀ i < n1, psd (NS+NS) (stage c i)) (u : ℕ → ℕ → ℝ) :
    0 ≤ Form c u+∑ k∈range nR, (∑ i∈range n1, ∑ j∈range n2, chi c k i j*u i j)^2 := by
  have ns : NS=n2+nR := rfl
  let z (i a) := if a < n2 then (if i=0 then 0 else u (i-1) a) else ∑ l∈range i, ∑ j∈range n2, chi c (a-n2) l j*u l j
  have st (i) (hi : i < n1) : 0 ≤ colF c i (u i) (u (i-1))+(QF NS (z (i+1)) (Pm c (i+1))-QF NS (z i) (Pm c i)) := by
    obtain ⟨x,x1,x2⟩ : ∃ x : ℕ → ℝ, (∀ a < NS, x a=z (i+1) a) ∧ ∀ a, x (NS+a)=z i a := ⟨fun a => if a < NS then z (i+1) a else z i (a-NS),by simp +contextual,by simp⟩
    have x3 (j) (h : j < n2) : x j=u i j := by rw [x1 j (by omega)]; /-> ⊢ z (i + 1) j = u i j -/ simp [z,h]
    have l : n2 ≤ NS+NS := by omega
    have p : 0 ≤ QF (NS+NS) x (stage c i) := H i hi x
    unfold stage at p; simp only [QF_add] at p
    rw [QF_lap l x _ (fun j => NS+j) (by intros; omega),QF_lap l x _ (fun j => j-1) (by intros; omega),QF_pi l x _ (fun j => NS+j) (by intros; omega),QF_pi l x _ (fun j => j-1) (by intros; omega),QF_pi l x _ (fun j => j) (by intros; omega)] at p
    have e : QF (NS+NS) x (fun a b => ∑ k∈range nR, 10000000*link c i k a*link c i k b)=0 := by
      refine sum_eq_zero fun a _ => ?_
      --> a : ℕ;  x✝ : a ∈ range (NS + NS)
      --> ⊢ ∑ b ∈ range (NS + NS), x a * (fun a b => ∑ k ∈ range nR, 10000000 * link c i k a * link c i k b) a b * x b = 0
      simp only [mul_sum,sum_mul]; rw [sum_comm]; refine sum_eq_zero fun k hk => ?_; rw [mem_range] at hk
      --> k : ℕ;  hk : k < nR
      --> ⊢ ∑ x_1 ∈ range (NS + NS), x a * (10000000 * link c i k a * link c i k x_1) * x x_1 = 0
      have : ∑ b∈range (NS+NS), link c i k b*x b=0 := by
        simp only [link,add_mul,sub_mul,ite_mul,zero_mul,one_mul,sum_add_distrib,sum_sub_distrib,sum_lt l,sum_ite_eq',mem_range]
        --> ⊢ ((∑ a ∈ range n2, chi c k i a * x a + if NS + (n2 + k) < NS + NS then x (NS + (n2 + k)) else 0) - if n2 + k < NS + NS then x (n2 + k) else 0) = 0
        rw [if_pos (by omega),if_pos (by omega),x2,x1 (n2+k) (by omega),sum_congr rfl fun j hj => by rw [x3 j (mem_range.1 hj)]]
        --> ⊢ ∑ j ∈ range n2, chi c k i j * u i j + z i (n2 + k) - z (i + 1) (n2 + k) = 0
        simp [z,sum_range_succ]; /-> ⊢ ∑ j ∈ range n2, chi c k i j * u i j + ∑ x ∈ range i, ∑ x_1 ∈ range n2, chi c k x x_1 * u x x_1 - (∑ x ∈ range i, ∑ x_1 ∈ range n2, chi c k x x_1 * u x x_1 + ∑ x ∈ range n2, chi c k i x * u i x) = 0 -/ ring
      simp only [mul_assoc,←mul_sum,this,mul_zero]
    rw [e,add_zero] at p; refine p.trans_eq (congrArg₂ _ ?_ ?_)
    --> p : 0 ≤ ∑ a ∈ range n2, wx c i a * (x a ^ 2 + x (NS + a) ^ 2) + ∑ a ∈ range n2, x a * (-2 * wx c i a) * x (NS + a) + (∑ a ∈ range n2, wy c i a * (x a ^ 2 + x (a - 1) ^ 2) + ∑ a ∈ range n2, x a * (-2 * wy c i a) * x (a - 1)) + ∑ a ∈ range n2, x a * (cd c i a 0 - cd c i a 3) * x a + QF (NS + NS) x fun a b => if a < NS then if b < NS then Pm c (i + 1) a b else 0 else if b < NS then 0 else -Pm c i (a - NS) (b - NS)
    --> ⊢ ∑ a ∈ range n2, wx c i a * (x a ^ 2 + x (NS + a) ^ 2) + ∑ a ∈ range n2, x a * (-2 * wx c i a) * x (NS + a) + (∑ a ∈ range n2, wy c i a * (x a ^ 2 + x (a - 1) ^ 2) + ∑ a ∈ range n2, x a * (-2 * wy c i a) * x (a - 1)) + ∑ a ∈ range n2, x a * (cd c i a 0 - cd c i a 3) * x a = colF c i (u i) (u (i - 1))
    · simp only [←sum_add_distrib]; refine sum_congr rfl fun j hj => ?_; rw [mem_range] at hj
      --> j : ℕ;  hj : j < n2
      --> ⊢ wx c i j * (x j ^ 2 + x (NS + j) ^ 2) + x j * (-2 * wx c i j) * x (NS + j) + (wy c i j * (x j ^ 2 + x (j - 1) ^ 2) + x j * (-2 * wy c i j) * x (j - 1)) + x j * (cd c i j 0 - cd c i j 3) * x j = (cd c i j 0 - cd c i j 3) * u i j ^ 2 + wx c i j * (u i j - u (i - 1) j) ^ 2 + wy c i j * (u i j - u i (j - 1)) ^ 2
      rw [x2,x3 j hj,x3 (j-1) (by omega)]; simp only [z,if_pos hj]; split_ifs with k
      --> k : i = 0
      --> ⊢ wx c i j * (u i j ^ 2 + 0 ^ 2) + u i j * (-2 * wx c i j) * 0 + (wy c i j * (u i j ^ 2 + u i (j - 1) ^ 2) + u i j * (-2 * wy c i j) * u i (j - 1)) + u i j * (cd c i j 0 - cd c i j 3) * u i j = …
      · subst k; rw [w0 j hj]; ring
      --> k : ¬i = 0
      --> ⊢ wx c i j * (u i j ^ 2 + u (i - 1) j ^ 2) + u i j * (-2 * wx c i j) * u (i - 1) j + (wy c i j * (u i j ^ 2 + u i (j - 1) ^ 2) + u i j * (-2 * wy c i j) * u i (j - 1)) + u i j * (cd c i j 0 - cd c i j 3) * u i j = …
      · ring
    --> p : 0 ≤ ∑ a ∈ range n2, wx c i a * (x a ^ 2 + x (NS + a) ^ 2) + ∑ a ∈ range n2, x a * (-2 * wx c i a) * x (NS + a) + (∑ a ∈ range n2, wy c i a * (x a ^ 2 + x (a - 1) ^ 2) + ∑ a ∈ range n2, x a * (-2 * wy c i a) * x (a - 1)) + ∑ a ∈ range n2, x a * (cd c i a 0 - cd c i a 3) * x a + QF (NS + NS) x fun a b => if a < NS then if b < NS then Pm c (i + 1) a b else 0 else if b < NS then 0 else -Pm c i (a - NS) (b - NS)
    --> ⊢ (QF (NS + NS) x fun a b => if a < NS then if b < NS then Pm c (i + 1) a b else 0 else if b < NS then 0 else -Pm c i (a - NS) (b - NS)) = QF NS (z (i + 1)) (Pm c (i + 1)) - QF NS (z i) (Pm c i)
    · have a (k) : ¬NS+k < NS := by omega
      simp +contextual only [QF,sum_range_add,a,if_false,x2,Nat.add_sub_cancel_left]
      simp [sum_range,x1,sub_eq_add_neg]
  have s := sum_nonneg fun i (hi : i∈range n1) => st i (mem_range.1 hi)
  --> s : 0 ≤ ∑ i ∈ range n1, (colF c i (u i) (u (i - 1)) + (QF NS (z (i + 1)) (Pm c (i + 1)) - QF NS (z i) (Pm c i)))
  rw [sum_add_distrib,sum_range_sub fun i => QF NS (z i) (Pm c i),show QF NS (z 0) (Pm c 0)=0 by simp [QF,z]] at s
  --> s : 0 ≤ ∑ x ∈ range n1, colF c x (u x) (u (x - 1)) + (QF NS (z n1) (Pm c n1) - 0)
  have f : 0 ≤ QF NS (z n1) _ := F (z n1)
  --> f : 0 ≤ QF NS (z n1) fun a b => (if b = a then if a < n2 then 0 else 1 else 0) + -Pm c n1 a b
  rw [QF_add,show QF NS (z n1) (fun a b => -Pm c n1 a b) = -QF NS (z n1) (Pm c n1) by simp [QF]] at f
  --> f : 0 ≤ (QF NS (z n1) fun a b => if b = a then if a < n2 then 0 else 1 else 0) + -QF NS (z n1) (Pm c n1)
  have : QF NS (z n1) (fun a b => if b=a then (if a < n2 then 0 else 1) else 0) = ∑ k∈range nR, (∑ i∈range n1, ∑ j∈range n2, chi c k i j*u i j)^2 := by
    simp +contextual only [QF,mul_ite,ite_mul,mul_zero,zero_mul,sum_ite_eq',if_true]
    --> ⊢ (∑ x ∈ range NS, if x < n2 then 0 else z n1 x * 1 * z n1 x) = …
    rw [ns,sum_range_add,sum_eq_zero (fun a h => if_pos (mem_range.1 h))]; /-> ⊢ (0 + ∑ x ∈ range nR, if n2 + x < n2 then 0 else z n1 (n2 + x) * 1 * z n1 (n2 + x)) = … -/ simp [z,sq]
  unfold Form; /-> ⊢ 0 ≤ ∑ i ∈ range n1, colF c i (u i) (u (i - 1)) + … -/ linarith
lemma form_avg (c) (u : UI → ℕ → ℕ → ℝ) (h : ∀ i j, Continuous fun φ => u φ i j) (B : ∀ u, 0 ≤ Form c u+∑ i∈range n1, ∑ j∈range n2, cd c i j 11*u i j^2) {F a} (hF : HI F a) (l : ∀ φ, Form c (u φ) ≤ F φ) :
    Form c (fun i j => ∫ φ, u φ i j) ≤ a+∑ i∈range n1, ∑ j∈range n2, cd c i j 11*Vr fun φ => u φ i j := by
  have s {f : UI → ℝ} {a} (h : HI f a) (w : ℝ) : HI (fun x => w*f x^2-w*(f x-a)^2) (w*a^2) := (((h.mul (2*a)).sub (hk (a^2))).mul w).cg (fun _ => by ring) (by ring)
  have m (i j) := hc _ (h i j)
  --> m : ∀ (i j : ℕ), HI (fun φ => u φ i j) (∫ (x : ↑UI), u x i j)
  refine (HI.sum (range n1) fun i _ => HI.sum (range n2) fun j _ => ((s (m i j) (cd c i j 0-cd c i j 3)).add (s ((m i j).sub (m (i-1) j)) (wx c i j))).add (s ((m i j).sub (m i (j-1))) (wy c i j))).le
    (hF.add (HI.sum _ fun i _ => HI.sum _ fun j _ => (hvar _ (h i j)).mul _)) fun φ => ?_
  --> φ : ↑UI  ⊢ (long)
  have a := l φ; have b := B fun i j => u φ i j-∫ φ, u φ i j
  --> hF : HI F a✝;  a : Form c (u φ) ≤ F φ
  --> b : 0 ≤ (Form c fun i j => u φ i j - ∫ (φ : ↑UI), u φ i j) + ∑ i ∈ range n1, ∑ j ∈ range n2, cd c i j 11 * (u φ i j - ∫ (φ : ↑UI), u φ i j) ^ 2
  --> ⊢ (long)
  simp only [sub_sub_sub_comm (u φ _ _) (u φ _ _)]
  simp only [Form,colF,sum_add_distrib,sum_sub_distrib] at a b ⊢; linarith
end
noncomputable section
open MeasureTheory Real Function Set
def Ph (ξ η φ : ℝ) : Space := (1.274*√(ξ^2-1)*√(1-η^2)*cos (2*π*φ))•EuclideanSpace.single 0 1+(1.274*√(ξ^2-1)*√(1-η^2)*sin (2*π*φ))•EuclideanSpace.single 1 1+(1.274*ξ*η)•EuclideanSpace.single 2 1
lemma Ph0 (ξ η φ) : Ph ξ η φ 0=1.274*√(ξ^2-1)*√(1-η^2)*cos (2*π*φ) := by simp [Ph]
lemma Ph1 (ξ η φ) : Ph ξ η φ 1=1.274*√(ξ^2-1)*√(1-η^2)*sin (2*π*φ) := by simp [Ph]
lemma Ph2 (ξ η φ) : Ph ξ η φ 2=1.274*ξ*η := by simp [Ph]
def Om (ξ η : ℝ) := 1 < ξ ∧ -1 < η ∧ η < 1
lemma Om.a {ξ η} (h : Om ξ η) : 0 < ξ^2-1 := by nlinarith [h.1]
lemma Om.b {ξ η} (h : Om ξ η) : 0 < 1-η^2 := by nlinarith [h.2.1,h.2.2]
def JJ (ξ η : ℝ) := 1.623076*(ξ^2-η^2)
lemma Om.J {ξ η} (h : Om ξ η) : 0 < JJ ξ η := by unfold JJ; /-> ⊢ 0 < 1.623076 * (ξ ^ 2 - η ^ 2) -/ linarith [h.a,h.b]
lemma Om.s {ξ η} (h : Om ξ η) (φ) : Ph ξ η φ 0^2+Ph ξ η φ 1^2=1.274^2*(ξ^2-1)*(1-η^2) := by
  simp only [Ph0,Ph1,mul_pow,sq_sqrt h.a.le,sq_sqrt h.b.le,sin_sq]; /-> ⊢ … * cos (2 * π * φ) ^ 2 + 1.274 ^ 2 * (ξ ^ 2 - 1) * (1 - η ^ 2) * (1 - cos (2 * π * φ) ^ 2) = 1.274 ^ 2 * (ξ ^ 2 - 1) * (1 - η ^ 2) -/ ring
lemma nz (x : Space) (z) : ‖x-zax z‖^2=x 0^2+x 1^2+(x 2-z)^2 := by simp [nsq,zax]
lemma Om.d {ξ η} (h : Om ξ η) (φ z) : ‖Ph ξ η φ-zax z‖^2=Numerics.dist2 ξ η z := by rw [nz,h.s,Ph2,Numerics.dist2]; /-> ⊢ 1.274 ^ 2 * (ξ ^ 2 - 1) * (1 - η ^ 2) + (1.274 * ξ * η - z) ^ 2 = 1.623076 * (ξ * ξ + η * η - 1) + z * (z - 2.548 * ξ * η) -/ ring
lemma Om.n {ξ η} (h : Om ξ η) (φ) : ‖Ph ξ η φ‖^2=1.623076*(ξ^2+η^2-1) := by rw [nsq,h.s,Ph2]; /-> ⊢ 1.274 ^ 2 * (ξ ^ 2 - 1) * (1 - η ^ 2) + (1.274 * ξ * η) ^ 2 = 1.623076 * (ξ ^ 2 + η ^ 2 - 1) -/ ring
lemma Om.rA {ξ η} (h : Om ξ η) (φ) : ‖Ph ξ η φ-zax (-1.274)‖=1.274*(ξ+η) := by
  rw [←sq_eq_sq₀ (norm_nonneg _) (by linarith [h.1,h.2.1]),h.d,Numerics.dist2]; /-> ⊢ 1.623076 * (ξ * ξ + η * η - 1) + -1.274 * (-1.274 - 2.548 * ξ * η) = (1.274 * (ξ + η)) ^ 2 -/ ring
lemma Om.rB {ξ η} (h : Om ξ η) (φ) : ‖Ph ξ η φ-zax 1.274‖=1.274*(ξ-η) := by
  rw [←sq_eq_sq₀ (norm_nonneg _) (by linarith [h.1,h.2.2]),h.d,Numerics.dist2]; /-> ⊢ 1.623076 * (ξ * ξ + η * η - 1) + 1.274 * (1.274 - 2.548 * ξ * η) = (1.274 * (ξ - η)) ^ 2 -/ ring
def xi (x : Space) := (‖x-zax (-1.274)‖+‖x-zax 1.274‖)/2.548
def et (x : Space) := (‖x-zax (-1.274)‖-‖x-zax 1.274‖)/2.548
lemma Om.xi {ξ η} (h : Om ξ η) (φ) : xi (Ph ξ η φ)=ξ := by rw [_root_.xi,h.rA,h.rB]; /-> ⊢ (1.274 * (ξ + η) + 1.274 * (ξ - η)) / 2.548 = ξ -/ ring
lemma Om.et {ξ η} (h : Om ξ η) (φ) : et (Ph ξ η φ)=η := by rw [_root_.et,h.rA,h.rB]; /-> ⊢ (1.274 * (ξ + η) - 1.274 * (ξ - η)) / 2.548 = η -/ ring
lemma Om.vn {ξ η} (h : Om ξ η) (φ) : JJ ξ η*vn (Ph ξ η φ) = -15.288*ξ := by
  have : 0 < ξ+η := by linarith [h.1,h.2.1]
  have : 0 < ξ-η := by linarith [h.1,h.2.2]
  rw [_root_.vn,h.rA,h.rB,JJ]; field_simp; /-> ⊢ -(1.623076 * (ξ ^ 2 - η ^ 2) * 6 * (ξ - η + (ξ + η))) = -(ξ * 1.274 * (ξ + η) * (ξ - η) * 15.288) -/ ring
def Off (x : Space) := 0 < x 0^2+x 1^2
lemma Om.off {ξ η} (h : Om ξ η) (φ) : Off (Ph ξ η φ) := by have := h.a; have := h.b; rw [Off,h.s]; /-> this✝ : 0 < ξ ^ 2 - 1;  this : 0 < 1 - η ^ 2  ⊢ 0 < 1.274 ^ 2 * (ξ ^ 2 - 1) * (1 - η ^ 2) -/ positivity
lemma ae_off : ∀ᵐ x, Off x := ((PiLp.volume_preserving_ofLp (Fin 3)).quasiMeasurePreserving.ae (Measure.ae_eval_ne (fun _ : Fin 3 => (volume : Measure ℝ)) 0 0)).mono fun x h => by unfold Off; positivity
lemma Off.ex {x} (h : Off x) : Om (xi x) (et x) ∧ ∃ φ∈Ico (0:ℝ) 1, Ph (xi x) (et x) φ=x := by
  have a : ‖x-zax (-1.274)‖=1.274*(xi x+et x) := by unfold xi et; /-> ⊢ ‖x - zax (-1.274)‖ = 1.274 * ((‖x - zax (-1.274)‖ + ‖x - zax 1.274‖) / 2.548 + (‖x - zax (-1.274)‖ - ‖x - zax 1.274‖) / 2.548) -/ ring
  have b : ‖x-zax 1.274‖=1.274*(xi x-et x) := by unfold xi et; /-> ⊢ ‖x - zax 1.274‖ = 1.274 * ((‖x - zax (-1.274)‖ + ‖x - zax 1.274‖) / 2.548 - (‖x - zax (-1.274)‖ - ‖x - zax 1.274‖) / 2.548) -/ ring
  have p : 0 ≤ xi x := by unfold xi; /-> ⊢ 0 ≤ (‖x - zax (-1.274)‖ + ‖x - zax 1.274‖) / 2.548 -/ positivity
  generalize xi x=ξ at *; generalize et x=η at *
  --> ξ : ℝ;  p : 0 ≤ ξ;  η : ℝ;  a : ‖x - zax (-1.274)‖ = 1.274 * (ξ + η)
  --> b : ‖x - zax 1.274‖ = 1.274 * (ξ - η)  ⊢ Om ξ η ∧ ∃ φ ∈ Ico 0 1, Ph ξ η φ = x
  have A := nz x (-1.274); have B := nz x 1.274; rw [a] at A; rw [b] at B
  --> A : (1.274 * (ξ + η)) ^ 2 = x.ofLp 0 ^ 2 + x.ofLp 1 ^ 2 + (x.ofLp 2 - -1.274) ^ 2
  --> B : (1.274 * (ξ - η)) ^ 2 = x.ofLp 0 ^ 2 + x.ofLp 1 ^ 2 + (x.ofLp 2 - 1.274) ^ 2
  have z : x 2=1.274*ξ*η := by linarith
  have s : x 0^2+x 1^2=1.274^2*(ξ^2-1)*(1-η^2) := by rw [z] at A; /-> A : (1.274 * (ξ + η)) ^ 2 = x.ofLp 0 ^ 2 + x.ofLp 1 ^ 2 + (1.274 * ξ * η - -1.274) ^ 2 -/ linarith
  have q := mul_nonneg (norm_nonneg (x-zax (-1.274))) (norm_nonneg (x-zax 1.274)); rw [a,b] at q
  --> q : 0 ≤ 1.274 * (ξ + η) * (1.274 * (ξ - η))
  obtain ⟨u,v⟩ : 0 < ξ^2-1 ∧ 0 < 1-η^2 := (mul_pos_iff.1 (by unfold Off at h; linarith)).resolve_right fun c => by linarith [c.1,c.2]
  refine ⟨by clear * - p u v; refine ⟨?_,?_,?_⟩ <;> nlinarith,?_⟩
  --> ⊢ ∃ φ ∈ Ico 0 1, Ph ξ η φ = x
  let w : ℂ := ⟨x 0,x 1⟩
  have n : 1.274*√(ξ^2-1)*√(1-η^2)=‖w‖ := by
    rw [←sq_eq_sq₀ (by positivity) (norm_nonneg _),mul_pow,mul_pow,sq_sqrt u.le,sq_sqrt v.le,←s,Complex.sq_norm]; /-> ⊢ x.ofLp 0 ^ 2 + x.ofLp 1 ^ 2 = Complex.normSq w -/ simp [w,sq]
  have e : 2*π*Int.fract (w.arg/(2*π))=w.arg-⌊w.arg/(2*π)⌋*(2*π) := by rw [Int.fract]; /-> ⊢ 2 * π * (w.arg / (2 * π) - ↑⌊w.arg / (2 * π)⌋) = w.arg - ↑⌊w.arg / (2 * π)⌋ * (2 * π) -/ field_simp
  refine ⟨Int.fract (w.arg/(2*π)),⟨Int.fract_nonneg _,Int.fract_lt_one _⟩,?_⟩
  --> ⊢ Ph ξ η (Int.fract (w.arg / (2 * π))) = x
  ext k; match k with
  --> k : Fin 3  ⊢ (Ph ξ η (Int.fract (w.arg / (2 * π)))).ofLp 0 = x.ofLp 0
  | 0 => rw [Ph0,n,e,cos_sub_int_mul_two_pi,Complex.norm_mul_cos_arg]
  --> k : Fin 3  ⊢ (Ph ξ η (Int.fract (w.arg / (2 * π)))).ofLp 1 = x.ofLp 1
  | 1 => rw [Ph1,n,e,sin_sub_int_mul_two_pi,Complex.norm_mul_sin_arg]
  --> k : Fin 3  ⊢ (Ph ξ η (Int.fract (w.arg / (2 * π)))).ofLp 2 = x.ofLp 2
  | 2 => rw [Ph2,z]
def Sc (x0 hx y0 hy : ℝ) := {x | Off x ∧ xi x∈Ico x0 (x0+hx) ∧ et x∈Ico y0 (y0+hy)}
lemma Sc_m (a b c d) : MeasurableSet (Sc a b c d) :=
  (measurableSet_lt (f:=fun _ => 0) (g:=fun x : Space => x 0^2+x 1^2) (by fun_prop) (by fun_prop)).inter ((measurableSet_Ico.preimage (f:=xi) (by unfold xi; fun_prop)).inter (measurableSet_Ico.preimage (f:=et) (by unfold et; /-> ⊢ Measurable fun x => (‖x - zax (-1.274)‖ - ‖x - zax 1.274‖) / 2.548 -/ fun_prop)))
def Bx (x0 hx y0 hy : ℝ) := 1 ≤ x0 ∧ 0 < hx ∧ -1 ≤ y0 ∧ 0 < hy ∧ y0+hy ≤ 1
lemma Bx.om {x0 hx y0 hy t s} (h : Bx x0 hx y0 hy) (a : O1 t) (b : O1 s) : Om (x0+hx*t) (y0+hy*s) := by
  obtain ⟨_,_,_,_,_⟩ := h; obtain ⟨_,_⟩ := a; obtain ⟨_,_⟩ := b; /-> left✝⁵ : 1 ≤ x0;  left✝⁴ : 0 < hx;  left✝³ : -1 ≤ y0;  left✝² : 0 < hy;  right✝² : y0 + hy ≤ 1;  left✝¹ : 0 < t;  right✝¹ : t < 1;  left✝ : 0 < s;  right✝ : s < 1 -/ refine ⟨?_,?_,?_⟩ <;> nlinarith
lemma Bx.ex {x0 hx y0 hy x} (h : Bx x0 hx y0 hy) (m : x∈Sc x0 hx y0 hy) : ∃ φ∈Ico (0:ℝ) 1, ∃ t∈Ico (0:ℝ) 1, ∃ s∈Ico (0:ℝ) 1, Om (x0+hx*t) (y0+hy*s) ∧ Ph (x0+hx*t) (y0+hy*s) φ=x := by
  obtain ⟨o,φ,p,e⟩ := m.1.ex
  --> o : Om (xi x) (et x);  φ : ℝ;  p : φ ∈ Ico 0 1;  e : Ph (xi x) (et x) φ = x
  have k {a h x : ℝ} (p : 0 < h) (m : x∈Ico a (a+h)) : ∃ t∈Ico (0:ℝ) 1, a+h*t=x := ⟨(x-a)/h,⟨div_nonneg (sub_nonneg.2 m.1) p.le,(div_lt_one p).2 (by linarith [m.2])⟩,by field_simp; /-> m✝ : x✝ ∈ Sc x0 hx y0 hy;  o : Om (xi x✝) (et x✝);  e : Ph (xi x✝) (et x✝) φ = x✝;  a h x : ℝ;  p : 0 < h;  m : x ∈ Ico a (a + h)  ⊢ a + (x - a) = x -/ ring⟩
  obtain ⟨t,a,b⟩ := k h.2.1 m.2.1; obtain ⟨s,c,d⟩ := k h.2.2.2.1 m.2.2
  --> t : ℝ;  a : t ∈ Ico 0 1;  b : x0 + hx * t = xi x;  s : ℝ;  c : s ∈ Ico 0 1;  d : y0 + hy * s = et x
  exact ⟨φ,p,t,a,s,c,by rw [b,d]; /-> ⊢ Om (xi x) (et x) ∧ Ph (xi x) (et x) φ = x -/ exact ⟨o,e⟩⟩
lemma Sc_fin (a b c d) : volume (Sc a b c d) < ⊤ := by
  refine (measure_mono fun x h => ?_).trans_lt (measure_closedBall_lt_top (x:=zax 1.274) (r:=2.548*(a+b)))
  --> x : Space;  h : x ∈ Sc a b c d  ⊢ x ∈ Metric.closedBall (zax 1.274) (2.548 * (a + b))
  have := h.2.1.2; rw [xi,div_lt_iff₀ (by norm_num)] at this; rw [mem_closedBall_iff_norm]; /-> this : ‖x - zax (-1.274)‖ + ‖x - zax 1.274‖ < (a + b) * 2.548  ⊢ ‖x - zax 1.274‖ ≤ 2.548 * (a + b) -/ linarith [norm_nonneg (x-zax (-1.274))]
lemma Bx.le {x0 hx y0 hy} (h : Bx x0 hx y0 hy) {G : Space → ℝ} (I : IntegrableOn G (Sc x0 hx y0 hy)) (f : ℝ → ℝ → ℝ → ℝ) (cf : Continuous fun p : ℝ×ℝ×ℝ => f p.1 p.2.1 p.2.2)
    (l : ∀ φ t s, O1 t → O1 s → f φ t s ≤ 2*π*1.274*hx*hy*JJ (x0+hx*t) (y0+hy*s)*G (Ph (x0+hx*t) (y0+hy*s) φ)) : ∫ φ : UI, ∫ p : UI×UI, f φ p.1 p.2 ≤ ∫ x in Sc x0 hx y0 hy, G x := by
  have ⟨_,px,_,py,_⟩ := h
  --> left✝¹ : 1 ≤ x0;  px : 0 < hx;  left✝ : -1 ≤ y0;  py : 0 < hy;  right✝ : y0 + hy ≤ 1
  let B : Set (Fin 3 → ℝ) := univ.pi (fun _ => Ico 0 1) ∩ {p | Om (x0+hx*p 1) (y0+hy*p 2)}
  have mB : MeasurableSet B := (MeasurableSet.univ_pi fun _ => measurableSet_Ico).inter (by unfold Om; /-> ⊢ MeasurableSet {p | 1 < x0 + hx * p 1 ∧ -1 < y0 + hy * p 2 ∧ y0 + hy * p 2 < 1} -/ measurability)
  let T (p : Fin 3 → ℝ) : Fin 3 → ℝ := (Ph (x0+hx*p 1) (y0+hy*p 2) (p 0)).ofLp
  let M (ξ η A B c s : ℝ) : Matrix (Fin 3) (Fin 3) ℝ := !![-1.274*A*B*s*2*π,1.274*ξ/A*B*c*hx,-1.274*A*η/B*c*hy;1.274*A*B*c*2*π,1.274*ξ/A*B*s*hx,-1.274*A*η/B*s*hy;0,1.274*η*hx,1.274*ξ*hy]
  let D (p : Fin 3 → ℝ) := LinearMap.toContinuousLinearMap (Matrix.toLin' (M (x0+hx*p 1) (y0+hy*p 2) √((x0+hx*p 1)^2-1) √(1-(y0+hy*p 2)^2) (cos (2*π*p 0)) (sin (2*π*p 0))))
  have d (p) (m : p∈B) : HasFDerivWithinAt T (D p) B p := by
    have o : Om _ _ := m.2
    --> o : Om (x0 + hx * p 1) (y0 + hy * p 2)
    have x := ((hasFDerivAt_apply (𝕜:=ℝ) 1 p).const_mul hx).const_add x0
    --> x : HasFDerivAt (fun x => x0 + hx * x 1) (hx • ContinuousLinearMap.proj 1) p
    have y := ((hasFDerivAt_apply (𝕜:=ℝ) 2 p).const_mul hy).const_add y0
    --> y : HasFDerivAt (fun x => y0 + hy * x 2) (hy • ContinuousLinearMap.proj 2) p
    have z := (hasFDerivAt_apply (𝕜:=ℝ) 0 p).const_mul (2*π)
    --> z : HasFDerivAt (fun y => 2 * π * y 0) ((2 * π) • ContinuousLinearMap.proj 0) p
    have r := ((((x.pow 2).sub_const 1).sqrt o.a.ne').const_mul 1.274).mul (((y.pow 2).const_sub 1).sqrt o.b.ne')
    --> r : HasFDerivAt ((fun y => 1.274 * √((x0 + hx * y 1) ^ 2 - 1)) * fun y => √(1 - (y0 + hy * y 2) ^ 2)) ((1.274 * √((x0 + hx * p 1) ^ 2 - 1)) • (1 / (2 * √(1 - (y0 + hy * p 2) ^ 2))) • -((2 • (y0 + hy * p 2) ^ (2 - 1)) • hy • ContinuousLinearMap.proj 2) + √(1 - (y0 + hy * p 2) ^ 2) • 1.274 • (1 / (2 * √((x0 + hx * p 1) ^ 2 - 1))) • (2 • (x0 + hx * p 1) ^ (2 - 1)) • hx • ContinuousLinearMap.proj 1) p
    refine (hasFDerivAt_pi'' fun k => ?_).hasFDerivWithinAt
    --> k : Fin 3  ⊢ HasFDerivAt (fun x => T x k) (ContinuousLinearMap.proj k ∘SL D p) p
    match k with
    --> ⊢ HasFDerivAt (fun x => T x 0) (ContinuousLinearMap.proj 0 ∘SL D p) p
    | 0 => simp only [T,Ph0]; refine (r.mul z.cos).congr_fderiv ?_; ext v; simp [D,M,dotProduct,Fin.sum_univ_three]; /-> v : Fin 3 → ℝ  ⊢ (long) -/ ring
    --> ⊢ HasFDerivAt (fun x => T x 1) (ContinuousLinearMap.proj 1 ∘SL D p) p
    | 1 => simp only [T,Ph1]; refine (r.mul z.sin).congr_fderiv ?_; ext v; simp [D,M,dotProduct,Fin.sum_univ_three]; ring
    --> ⊢ HasFDerivAt (fun x => T x 2) (ContinuousLinearMap.proj 2 ∘SL D p) p
    | 2 => simp only [T,Ph2]; refine ((x.const_mul 1.274).mul y).congr_fderiv ?_; ext v; simp [D,M,dotProduct,Fin.sum_univ_three]; /-> v : Fin 3 → ℝ  ⊢ 1.274 * (x0 + hx * p 1) * (hy * v 2) + (y0 + hy * p 2) * (1.274 * (hx * v 1)) = 1.274 * (y0 + hy * p 2) * hx * v 1 + 1.274 * (x0 + hx * p 1) * hy * v 2 -/ ring
  have dt (p : Fin 3 → ℝ) (o : Om (x0+hx*p 1) (y0+hy*p 2)) : |(D p).det|=2*π*1.274*hx*hy*JJ (x0+hx*p 1) (y0+hy*p 2) := by
    rw [abs_eq (by have := o.J; positivity)]; right
    --> ⊢ (D p).det = -(2 * π * 1.274 * hx * hy * JJ (x0 + hx * p 1) (y0 + hy * p 2))
    simp only [D,LinearMap.det_toContinuousLinearMap,LinearMap.det_toLin']
    --> ⊢ (M (x0 + hx * p 1) (y0 + hy * p 2) (√((x0 + hx * p 1) ^ 2 - 1)) (√(1 - (y0 + hy * p 2) ^ 2)) (cos (2 * π * p 0)) (sin (2 * π * p 0))).det = …
    generalize x0+hx*p 1=ξ at o; generalize y0+hy*p 2=η at o; generalize 2*π*p 0=θ
    --> ξ η : ℝ;  o : Om ξ η;  θ : ℝ
    --> ⊢ (M ξ η (√(ξ ^ 2 - 1)) (√(1 - η ^ 2)) (cos θ) (sin θ)).det = -(2 * π * 1.274 * hx * hy * JJ ξ η)
    have := o.a; have := o.b
    --> this✝ : 0 < ξ ^ 2 - 1;  this : 0 < 1 - η ^ 2
    trans -2*π*1.274^3*hx*hy*(sin θ^2+cos θ^2)*(ξ^2*√(1-η^2)^2+η^2*√(ξ^2-1)^2)
    --> ⊢ … = -2 * π * 1.274 ^ 3 * hx * hy * (sin θ ^ 2 + cos θ ^ 2) * (ξ ^ 2 * √(1 - η ^ 2) ^ 2 + η ^ 2 * √(ξ ^ 2 - 1) ^ 2)
    · simp [M,Matrix.det_fin_three,-sin_sq_add_cos_sq]; field_simp; /-> ⊢ sin θ ^ 2 * (-(ξ ^ 2 * √(1 - η ^ 2) ^ 2) + -(√(ξ ^ 2 - 1) ^ 2 * η ^ 2)) - ξ ^ 2 * √(1 - η ^ 2) ^ 2 * cos θ ^ 2 + -(√(ξ ^ 2 - 1) ^ 2 * η ^ 2 * cos θ ^ 2) = -((sin θ ^ 2 + cos θ ^ 2) * (ξ ^ 2 * √(1 - η ^ 2) ^ 2 + √(ξ ^ 2 - 1) ^ 2 * η ^ 2)) -/ ring
    --> ⊢ -2 * π * 1.274 ^ 3 * hx * hy * (sin θ ^ 2 + cos θ ^ 2) * (ξ ^ 2 * √(1 - η ^ 2) ^ 2 + η ^ 2 * √(ξ ^ 2 - 1) ^ 2) = -(2 * π * 1.274 * hx * hy * JJ ξ η)
    · rw [sin_sq,sq_sqrt o.a.le,sq_sqrt o.b.le,JJ]; /-> ⊢ -2 * π * 1.274 ^ 3 * hx * hy * (1 - cos θ ^ 2 + cos θ ^ 2) * (ξ ^ 2 * (1 - η ^ 2) + η ^ 2 * (ξ ^ 2 - 1)) = -(2 * π * 1.274 * hx * hy * (1.623076 * (ξ ^ 2 - η ^ 2))) -/ ring
  have inj : InjOn T B := by
    intro p a q b e
    --> p : Fin 3 → ℝ;  a : p ∈ B;  q : Fin 3 → ℝ;  b : q ∈ B;  e : T p = T q  ⊢ p = q
    have o : Om _ _ := a.2; have o' : Om _ _ := b.2
    --> o : Om (x0 + hx * p 1) (y0 + hy * p 2);  o' : Om (x0 + hx * q 1) (y0 + hy * q 2)
    have e := WithLp.ofLp_injective 2 e
    --> e : Ph (x0 + hx * p 1) (y0 + hy * p 2) (p 0) = Ph (x0 + hx * q 1) (y0 + hy * q 2) (q 0)
    have e1 : p 1=q 1 := by simpa [o.xi,o'.xi,px.ne'] using congrArg xi e
    have e2 : p 2=q 2 := by simpa [o.et,o'.et,py.ne'] using congrArg et e
    have c := congrArg (· 0) e; have s := congrArg (· 1) e
    --> c : (Ph (x0 + hx * p 1) (y0 + hy * p 2) (p 0)).ofLp 0 = (Ph (x0 + hx * q 1) (y0 + hy * q 2) (q 0)).ofLp 0
    --> s : (Ph (x0 + hx * p 1) (y0 + hy * p 2) (p 0)).ofLp 1 = (Ph (x0 + hx * q 1) (y0 + hy * q 2) (q 0)).ofLp 1
    simp only [Ph0,Ph1,e1,e2] at c s
    --> c : 1.274 * √((x0 + hx * q 1) ^ 2 - 1) * √(1 - (y0 + hy * q 2) ^ 2) * cos (2 * π * p 0) = 1.274 * √((x0 + hx * q 1) ^ 2 - 1) * √(1 - (y0 + hy * q 2) ^ 2) * cos (2 * π * q 0)
    --> s : 1.274 * √((x0 + hx * q 1) ^ 2 - 1) * √(1 - (y0 + hy * q 2) ^ 2) * sin (2 * π * p 0) = 1.274 * √((x0 + hx * q 1) ^ 2 - 1) * √(1 - (y0 + hy * q 2) ^ 2) * sin (2 * π * q 0)
    have := o'.a; have := o'.b
    --> this✝ : 0 < (x0 + hx * q 1) ^ 2 - 1;  this : 0 < 1 - (y0 + hy * q 2) ^ 2
    have c := mul_left_cancel₀ (by positivity) c; have s := mul_left_cancel₀ (by positivity) s
    --> c : cos (2 * π * p 0) = cos (2 * π * q 0);  s : sin (2 * π * p 0) = sin (2 * π * q 0)
    have k : cos (2*π*p 0-2*π*q 0)=1 := by rw [cos_sub,c,s]; /-> ⊢ cos (2 * π * q 0) * cos (2 * π * q 0) + sin (2 * π * q 0) * sin (2 * π * q 0) = 1 -/ linarith [sin_sq_add_cos_sq (2*π*q 0)]
    obtain ⟨a1,a2⟩ := a.1 0 trivial; obtain ⟨b1,b2⟩ := b.1 0 trivial
    --> a1 : 0 ≤ p 0;  a2 : p 0 < 1;  b1 : 0 ≤ q 0;  b2 : q 0 < 1
    rw [cos_eq_one_iff_of_lt_of_lt (by nlinarith only [a1,b2,pi_pos]) (by nlinarith only [a2,b1,pi_pos]),sub_eq_zero] at k
    --> k : 2 * π * p 0 = 2 * π * q 0
    ext i; fin_cases i; /-> ⊢ p ((fun i => i) ⟨0, ⋯⟩) = q ((fun i => i) ⟨0, ⋯⟩) -/ exacts [mul_left_cancel₀ (by positivity) k,e1,e2]
  have im : T '' B=WithLp.toLp 2 ⁻¹' Sc x0 hx y0 hy := by
    ext x; constructor
    --> x : Fin 3 → ℝ  ⊢ x ∈ T '' B → x ∈ WithLp.toLp 2 ⁻¹' Sc x0 hx y0 hy
    · rintro ⟨p,⟨a,o : Om _ _⟩,rfl⟩; obtain ⟨a1,a2⟩ := a 1 trivial; obtain ⟨b1,b2⟩ := a 2 trivial
      --> p : Fin 3 → ℝ;  a : p ∈ univ.pi fun x => Ico 0 1;  o : Om (x0 + hx * p 1) (y0 + hy * p 2)
      --> a1 : 0 ≤ p 1;  a2 : p 1 < 1;  b1 : 0 ≤ p 2;  b2 : p 2 < 1  ⊢ T p ∈ WithLp.toLp 2 ⁻¹' Sc x0 hx y0 hy
      refine ⟨o.off _,?_⟩; simp only [T,WithLp.toLp_ofLp,o.xi,o.et]; /-> ⊢ x0 + hx * p 1 ∈ Ico x0 (x0 + hx) ∧ y0 + hy * p 2 ∈ Ico y0 (y0 + hy) -/ refine ⟨⟨?_,?_⟩,?_,?_⟩ <;> nlinarith only [a1,a2,b1,b2,px,py]
    --> x : Fin 3 → ℝ  ⊢ x ∈ WithLp.toLp 2 ⁻¹' Sc x0 hx y0 hy → x ∈ T '' B
    · intro m; obtain ⟨φ,a,t,b,s,c,o,e⟩ := h.ex m
      --> m : x ∈ WithLp.toLp 2 ⁻¹' Sc x0 hx y0 hy;  φ : ℝ;  a : φ ∈ Ico 0 1;  t : ℝ;  b : t ∈ Ico 0 1;  s : ℝ
      --> c : s ∈ Ico 0 1;  o : Om (x0 + hx * t) (y0 + hy * s)
      --> e : Ph (x0 + hx * t) (y0 + hy * s) φ = WithLp.toLp 2 x
      exact ⟨![φ,t,s],⟨fun i _ => by fin_cases i; exacts [a,b,c],o⟩,congrArg WithLp.ofLp e⟩
  have mp := PiLp.volume_preserving_toLp (Fin 3)
  --> mp : MeasurePreserving (WithLp.toLp 2) volume volume
  have me : MeasurableEmbedding (WithLp.toLp 2 : _ → Space) := (MeasurableEquiv.toLp 2 (Fin 3 → ℝ)).measurableEmbedding
  --> me : MeasurableEmbedding (WithLp.toLp 2)
  rw [←mp.integrableOn_comp_preimage me,←im,integrableOn_image_iff_integrableOn_abs_det_fderiv_smul volume mB d inj] at I
  --> I : IntegrableOn (fun x => |(D x).det| • (G ∘ WithLp.toLp 2) (T x)) B volume
  rw [←mp.setIntegral_preimage_emb me,←im,integral_image_eq_integral_abs_det_fderiv_smul volume mB d inj]
  --> ⊢ ∫ (φ : ↑UI) (p : ↑UI × ↑UI), f ↑φ ↑p.1 ↑p.2 ≤ ∫ (x : Fin 3 → ℝ) in B, |(D x).det| • G (WithLp.toLp 2 (T x))
  have oc : (univ.pi fun _ : Fin 3 => Ioo (0:ℝ) 1) =ᵐ[volume] univ.pi fun _ => Icc 0 1 := Measure.pi_Ioo_ae_eq_pi_Icc
  --> oc : (univ.pi fun x => Ioo 0 1) =ᵐ[volume] univ.pi fun x => Icc 0 1
  have bo : B =ᵐ[volume] univ.pi fun _ => Ioo 0 1 := Filter.EventuallyLE.antisymm (oc.mono fun p e m => e.mpr fun i hi => Ico_subset_Icc_self (m.1 i hi)) (.of_forall fun p m => ⟨fun i hi => Ioo_subset_Ico_self (m i hi),h.om (m 1 trivial) (m 2 trivial)⟩)
  --> bo : B =ᵐ[volume] univ.pi fun x => Ioo 0 1
  have c3 : Continuous fun p : Fin 3 → ℝ => f (p 0) (p 1) (p 2) := cf.comp (f:=fun p : Fin 3 → ℝ => (p 0,p 1,p 2)) (by fun_prop)
  rw [setIntegral_congr_set bo]
  --> ⊢ … ≤ ∫ (x : Fin 3 → ℝ) in univ.pi fun x => Ioo 0 1, …
  refine le_trans (le_of_eq ?_) (setIntegral_mono_on ((c3.continuousOn.integrableOn_compact (isCompact_univ_pi fun _ => isCompact_Icc)).congr_set_ae oc) (I.congr_set_ae bo.symm) (.univ_pi fun _ => measurableSet_Ioo) fun p m => by
    --> p : Fin 3 → ℝ;  m : p ∈ univ.pi fun x => Ioo 0 1
    --> ⊢ f (p 0) (p 1) (p 2) ≤ |(D p).det| • G (WithLp.toLp 2 (T p))
    rw [dt p (h.om (m 1 trivial) (m 2 trivial))]; /-> ⊢ f (p 0) (p 1) (p 2) ≤ (2 * π * 1.274 * hx * hy * JJ (x0 + hx * p 1) (y0 + hy * p 2)) • G (WithLp.toLp 2 (T p)) -/ exact l _ _ _ (m 1 trivial) (m 2 trivial))
  --> ⊢ … = ∫ (x : Fin 3 → ℝ) in univ.pi fun x => Ioo 0 1, f (x 0) (x 1) (x 2)
  have m1 := measurePreserving_pi _ _ fun _ : Fin 3 => unitInterval.measurePreserving_coe
  --> m1 : MeasurePreserving (fun a i => ↑(a i)) (Measure.pi fun x => volume) (Measure.pi fun x => volume.restrict unitInterval)
  have m2 : MeasurePreserving fun p : Fin 3 → UI => (p 0,p 1,p 2) := ((MeasurePreserving.id volume).prod (volume_preserving_finTwoArrow UI)).comp (volume_preserving_piFinSuccAbove (fun _ : Fin 3 => UI) 0)
  rw [setIntegral_congr_set oc,volume_pi,Measure.restrict_pi_pi,←m1.map_eq,integral_map m1.aemeasurable c3.aestronglyMeasurable]
  --> ⊢ … = ∫ (x : Fin 3 → { x // x ∈ unitInterval }), f ((fun i => ↑(x i)) 0) ((fun i => ↑(x i)) 1) ((fun i => ↑(x i)) 2) ∂Measure.pi fun x => volume
  exact ((h2 (fun (φ : UI) (p : UI×UI) => f φ p.1 p.2) (cf.comp (f:=fun p : UI×UI×UI => (p.1.1,p.2.1.1,p.2.2.1)) (by fun_prop))).mp m2).e.symm
def dS (u : Space → ℝ) (ξ η φ) := cos (2*π*φ)*pd u 0 (Ph ξ η φ)+sin (2*π*φ)*pd u 1 (Ph ξ η φ)
def dT (u : Space → ℝ) (ξ η φ) := cos (2*π*φ)*pd u 1 (Ph ξ η φ)-sin (2*π*φ)*pd u 0 (Ph ξ η φ)
def dX (u : Space → ℝ) (ξ η φ) := 1.274*(ξ*√(1-η^2)*dS u ξ η φ+η*√(ξ^2-1)*pd u 2 (Ph ξ η φ))
def dY (u : Space → ℝ) (ξ η φ) := 1.274*(ξ*√(1-η^2)*pd u 2 (Ph ξ η φ)-η*√(ξ^2-1)*dS u ξ η φ)
lemma Om.gs {ξ η} (o : Om ξ η) (u φ) : JJ ξ η*gs u (Ph ξ η φ)=dX u ξ η φ^2+dY u ξ η φ^2+JJ ξ η*dT u ξ η φ^2 := by
  have a : _root_.gs u (Ph ξ η φ)=dS u ξ η φ^2+dT u ξ η φ^2+pd u 2 (Ph ξ η φ)^2 := by
    simp only [_root_.gs,dS,dT,Fin.sum_univ_three]; /-> ⊢ pd u 0 (Ph ξ η φ) ^ 2 + pd u 1 (Ph ξ η φ) ^ 2 + pd u 2 (Ph ξ η φ) ^ 2 = (cos (2 * π * φ) * pd u 0 (Ph ξ η φ) + sin (2 * π * φ) * pd u 1 (Ph ξ η φ)) ^ 2 + (cos (2 * π * φ) * pd u 1 (Ph ξ η φ) - sin (2 * π * φ) * pd u 0 (Ph ξ η φ)) ^ 2 + pd u 2 (Ph ξ η φ) ^ 2 -/ linear_combination -(pd u 0 (Ph ξ η φ)^2+pd u 1 (Ph ξ η φ)^2)*sin_sq_add_cos_sq (2*π*φ)
  have b : JJ ξ η=1.274^2*(ξ^2*√(1-η^2)^2+η^2*√(ξ^2-1)^2) := by rw [sq_sqrt o.a.le,sq_sqrt o.b.le,JJ]; /-> ⊢ 1.623076 * (ξ ^ 2 - η ^ 2) = 1.274 ^ 2 * (ξ ^ 2 * (1 - η ^ 2) + η ^ 2 * (ξ ^ 2 - 1)) -/ ring
  rw [a,b,dX,dY]; /-> ⊢ 1.274 ^ 2 * (ξ ^ 2 * √(1 - η ^ 2) ^ 2 + η ^ 2 * √(ξ ^ 2 - 1) ^ 2) * (dS u ξ η φ ^ 2 + dT u ξ η φ ^ 2 + pd u 2 (Ph ξ η φ) ^ 2) = (1.274 * (ξ * √(1 - η ^ 2) * dS u ξ η φ + η * √(ξ ^ 2 - 1) * pd u 2 (Ph ξ η φ))) ^ 2 + (1.274 * (ξ * √(1 - η ^ 2) * pd u 2 (Ph ξ η φ) - η * √(ξ ^ 2 - 1) * dS u ξ η φ)) ^ 2 + 1.274 ^ 2 * (ξ ^ 2 * √(1 - η ^ 2) ^ 2 + η ^ 2 * √(ξ ^ 2 - 1) ^ 2) * dT u ξ η φ ^ 2 -/ ring
lemma d3 {u : Space → ℝ} (h : Test u) {a b c : ℝ → ℝ} {a' b' c' t} (A : HasDerivAt a a' t) (B : HasDerivAt b b' t) (C : HasDerivAt c c' t) (P : ℝ → Space) (e : ∀ t, P t=a t•EuclideanSpace.single 0 1+b t•EuclideanSpace.single 1 1+c t•EuclideanSpace.single 2 1) : HasDerivAt (fun t => u (P t)) (a'*pd u 0 (P t)+b'*pd u 1 (P t)+c'*pd u 2 (P t)) t := by
  have : HasDerivAt P _ t := (((A.smul_const _).add (B.smul_const _)).add (C.smul_const _)).congr_of_eventuallyEq (.of_forall e)
  --> this : HasDerivAt P (a' • EuclideanSpace.single 0 1 + b' • EuclideanSpace.single 1 1 + c' • EuclideanSpace.single 2 1) t
  exact ((h.d _).hasFDerivAt.comp_hasDerivAt t this).congr_deriv (by simp [pd])
lemma Om.hX {ξ η} (o : Om ξ η) {u} (h : Test u) (φ) : HasDerivAt (fun ξ => u (Ph ξ η φ)) (dX u ξ η φ/√(ξ^2-1)) ξ := by
  have r := ((((hasDerivAt_pow 2 ξ).sub_const 1).sqrt o.a.ne').const_mul 1.274).mul_const √(1-η^2)
  --> r : HasDerivAt (fun y => 1.274 * √(y ^ 2 - 1) * √(1 - η ^ 2)) (1.274 * (↑2 * ξ ^ (2 - 1) / (2 * √(ξ ^ 2 - 1))) * √(1 - η ^ 2)) ξ
  refine (d3 h (r.mul_const (cos (2*π*φ))) (r.mul_const (sin (2*π*φ))) (((hasDerivAt_id' ξ).const_mul 1.274).mul_const η) (fun ξ => Ph ξ η φ) fun _ => rfl).congr_deriv ?_
  --> ⊢ 1.274 * (↑2 * ξ ^ (2 - 1) / (2 * √(ξ ^ 2 - 1))) * √(1 - η ^ 2) * cos (2 * π * φ) * pd u 0 (Ph ξ η φ) + 1.274 * (↑2 * ξ ^ (2 - 1) / (2 * √(ξ ^ 2 - 1))) * √(1 - η ^ 2) * sin (2 * π * φ) * pd u 1 (Ph ξ η φ) + 1.274 * 1 * η * pd u 2 (Ph ξ η φ) = dX u ξ η φ / √(ξ ^ 2 - 1)
  have := o.a; unfold dX dS; norm_num; /-> this : 0 < ξ ^ 2 - 1  ⊢ 637 / 500 * (2 * ξ / (2 * √(ξ ^ 2 - 1))) * √(1 - η ^ 2) * cos (2 * π * φ) * pd u 0 (Ph ξ η φ) + 637 / 500 * (2 * ξ / (2 * √(ξ ^ 2 - 1))) * √(1 - η ^ 2) * sin (2 * π * φ) * pd u 1 (Ph ξ η φ) + 637 / 500 * η * pd u 2 (Ph ξ η φ) = 637 / 500 * (ξ * √(1 - η ^ 2) * (cos (2 * π * φ) * pd u 0 (Ph ξ η φ) + sin (2 * π * φ) * pd u 1 (Ph ξ η φ)) + η * √(ξ ^ 2 - 1) * pd u 2 (Ph ξ η φ)) / √(ξ ^ 2 - 1) -/ field_simp
lemma Om.hY {ξ η} (o : Om ξ η) {u} (h : Test u) (φ) : HasDerivAt (fun η => u (Ph ξ η φ)) (dY u ξ η φ/√(1-η^2)) η := by
  have r := (((hasDerivAt_pow 2 η).const_sub 1).sqrt o.b.ne').const_mul (1.274*√(ξ^2-1))
  --> r : HasDerivAt (fun y => 1.274 * √(ξ ^ 2 - 1) * √(1 - y ^ 2)) (1.274 * √(ξ ^ 2 - 1) * (-(↑2 * η ^ (2 - 1)) / (2 * √(1 - η ^ 2)))) η
  refine (d3 h (r.mul_const (cos (2*π*φ))) (r.mul_const (sin (2*π*φ))) ((hasDerivAt_id' η).const_mul (1.274*ξ)) (fun η => Ph ξ η φ) fun _ => rfl).congr_deriv ?_
  --> ⊢ 1.274 * √(ξ ^ 2 - 1) * (-(↑2 * η ^ (2 - 1)) / (2 * √(1 - η ^ 2))) * cos (2 * π * φ) * pd u 0 (Ph ξ η φ) + 1.274 * √(ξ ^ 2 - 1) * (-(↑2 * η ^ (2 - 1)) / (2 * √(1 - η ^ 2))) * sin (2 * π * φ) * pd u 1 (Ph ξ η φ) + 1.274 * ξ * 1 * pd u 2 (Ph ξ η φ) = dY u ξ η φ / √(1 - η ^ 2)
  have := o.b; unfold dY dS; norm_num; field_simp; /-> this : 0 < 1 - η ^ 2  ⊢ √(ξ ^ 2 - 1) * η * (-(cos (2 * π * φ) * pd u 0 (Ph ξ η φ)) + -(sin (2 * π * φ) * pd u 1 (Ph ξ η φ))) + ξ * √(1 - η ^ 2) * pd u 2 (Ph ξ η φ) = ξ * √(1 - η ^ 2) * pd u 2 (Ph ξ η φ) - √(ξ ^ 2 - 1) * η * (cos (2 * π * φ) * pd u 0 (Ph ξ η φ) + sin (2 * π * φ) * pd u 1 (Ph ξ η φ)) -/ ring
lemma hPhi {u} (h : Test u) (ξ η φ) : HasDerivAt (fun φ => u (Ph ξ η φ)) (2*π*(1.274*√(ξ^2-1)*√(1-η^2)*dT u ξ η φ)) φ := by
  have r := (hasDerivAt_id' φ).const_mul (2*π)
  --> r : HasDerivAt (fun y => 2 * π * y) (2 * π * 1) φ
  refine (d3 h (r.cos.const_mul (1.274*√(ξ^2-1)*√(1-η^2))) (r.sin.const_mul (1.274*√(ξ^2-1)*√(1-η^2))) (hasDerivAt_const φ (1.274*ξ*η)) (fun φ => Ph ξ η φ) fun _ => rfl).congr_deriv ?_
  --> ⊢ 1.274 * √(ξ ^ 2 - 1) * √(1 - η ^ 2) * (-sin (2 * π * φ) * (2 * π * 1)) * pd u 0 (Ph ξ η φ) + 1.274 * √(ξ ^ 2 - 1) * √(1 - η ^ 2) * (cos (2 * π * φ) * (2 * π * 1)) * pd u 1 (Ph ξ η φ) + 0 * pd u 2 (Ph ξ η φ) = 2 * π * …
  unfold dT; /-> ⊢ … = 2 * π * (1.274 * √(ξ ^ 2 - 1) * √(1 - η ^ 2) * (cos (2 * π * φ) * pd u 1 (Ph ξ η φ) - sin (2 * π * φ) * pd u 0 (Ph ξ η φ))) -/ ring
open Numerics
def hX (c i) := GX c (i+1)-GX c i
def hY (c j) := GY c (j+1)-GY c j
def Vol (c i j) := 2*π*1.274*hX c i*hY c j
def Pt (c i j) (φ t s : ℝ) := Ph (GX c i+hX c i*t) (GY c j+hY c j*s) φ
def SS (c i j) := Sc (GX c i) (hX c i) (GY c j) (hY c j)
def aff (a b c t s : ℝ) := a+b*(t-0.5)+c*(s-0.5)
structure PtOK (c i j : ℕ) (t s ξ η m Q : ℝ) : Prop where
  q : aff (cd c i j 0) (cd c i j 1) (cd c i j 2) t s ≤ Vol c i j*(JJ ξ η*Q)
  x : DirOK (px c i j) (px c (i+1) j) (cd c i j 5) (cd c i j 6) (cd c i j 7) (cd c i j 4) (Vol c i j*m/2/hX c i^2*(ξ^2-1)) t s
  y : DirOK (py c i j) (py c i (j+1)) (cd c i j 8) (cd c i j 9) (cd c i j 10) (cd c i j 4) (Vol c i j*m/2/hY c j^2*(1-η^2)) s t
  a : cd c i j 11 ≤ Vol c i j*m/2*(1/(ξ^2-1)+1/(1-η^2))
  n : ∑ k∈Finset.range nR, chi c k i j^2 ≤ Vol c i j*JJ ξ η*aff (cd c i j 12) (cd c i j 13) (cd c i j 14) t s
def CellN (c i j) := 0 ≤ px c i j ∧ 0 ≤ px c (i+1) j ∧ 0 ≤ py c i j ∧ 0 ≤ py c i (j+1) ∧ 0 < cd c i j 3 ∧ 0 < cd c i j 4 ∧ osc c i j^2 ≤ cd c i j 3*(cd c i j 0-osc c i j+cd c i j 4) ∧ 0 ≤ cd c i j 11
structure CellOK (c i j : ℕ) (m Q : Space → ℝ) : Prop where
  b : Bx (GX c i) (hX c i) (GY c j) (hY c j)
  n : CellN c i j
  p : ∀ φ, ∀ t∈Ico (0:ℝ) 1, ∀ s∈Ico (0:ℝ) 1, Om (GX c i+hX c i*t) (GY c j+hY c j*s) → PtOK c i j t s (GX c i+hX c i*t) (GY c j+hY c j*s) (m (Pt c i j φ t s)) (Q (Pt c i j φ t s))
def um (c) (u : Space → ℝ) (φ : UI) (i j) := ∫ p : UI×UI, u (Pt c i j φ p.1 p.2)
@[fun_prop] lemma Pt_c {X} [TopologicalSpace X] (c i j) {f g h : X → ℝ} (a : Continuous f) (b : Continuous g) (d : Continuous h) : Continuous fun x => Pt c i j (f x) (g x) (h x) := by unfold Pt Ph; /-> ⊢ Continuous fun x => (1.274 * √((GX c i + hX c i * g x) ^ 2 - 1) * √(1 - (GY c j + hY c j * h x) ^ 2) * cos (2 * π * f x)) • EuclideanSpace.single 0 1 + (1.274 * √((GX c i + hX c i * g x) ^ 2 - 1) * √(1 - (GY c j + hY c j * h x) ^ 2) * sin (2 * π * f x)) • EuclideanSpace.single 1 1 + (1.274 * (GX c i + hX c i * g x) * (GY c j + hY c j * h x)) • EuclideanSpace.single 2 1 -/ fun_prop
lemma CellOK.le {c i j m Q} (C : CellOK c i j m Q) (cm : Continuous m) {u} (h : Test u) (I : Integrable fun y => m y*gs u y/2+Q y*u y^2) : ∃ (F : UI → ℝ) (a : ℝ), HI F a ∧
    a+cd c i j 11*Vr (fun φ => um c u φ i j) ≤ (∫ y in SS c i j, m y*gs u y/2+Q y*u y^2) ∧ ∀ (φ : UI) aL aR bL bR,
    (cd c i j 0-cd c i j 3)*um c u φ i j^2+flx (px c i j) (px c (i+1) j) (cd c i j 5) aL aR (∫ s : UI, u (Pt c i j φ 0 s)) (∫ s : UI, u (Pt c (i+1) j φ 0 s)) (um c u φ i j)
      +flx (py c i j) (py c i (j+1)) (cd c i j 8) bL bR (∫ t : UI, u (Pt c i j φ t 0)) (∫ t : UI, u (Pt c i (j+1) φ t 0)) (um c u φ i j) ≤ F φ := by
  obtain ⟨p1,p2,p3,p4,e0,c0,os,a0⟩ := C.n
  --> p1 : 0 ≤ px c i j;  p2 : 0 ≤ px c (i + 1) j;  p3 : 0 ≤ py c i j;  p4 : 0 ≤ py c i (j + 1)
  --> e0 : 0 < cd c i j 3;  c0 : 0 < cd c i j 4
  --> os : osc c i j ^ 2 ≤ cd c i j 3 * (cd c i j 0 - osc c i j + cd c i j 4);  a0 : 0 ≤ cd c i j 11
  have ⟨_,hx,_,hy,_⟩ := C.b
  --> left✝¹ : 1 ≤ GX c i;  hx : 0 < hX c i;  left✝ : -1 ≤ GY c j;  hy : 0 < hY c j
  --> right✝ : GY c j + hY c j ≤ 1
  have cu := h.c; have cp (k) : Continuous (pd u k) := (h.fd _).c
  --> cu : Continuous u
  have P (φ) {t s} (a : O1 t) (b : O1 s) := C.p φ t ⟨a.1.le,a.2⟩ s ⟨b.1.le,b.2⟩ (C.b.om a b)
  --> P : ∀ (φ : ℝ) {t s : ℝ}, O1 t → O1 s → PtOK c i j t s (GX c i + hX c i * t) (GY c j + hY c j * s) (m (Pt c i j φ t s)) (Q (Pt c i j φ t s))
  have mk (d : ℝ → ℝ → ℝ → ℝ) (k : Continuous fun p : ℝ×ℝ×ℝ => d (GX c i+hX c i*p.2.1) (GY c j+hY c j*p.2.2) p.1) : ∃ G : ℝ×ℝ×ℝ → ℝ, Continuous G ∧ ∀ φ t s, G (φ,t,s)=d (GX c i+hX c i*t) (GY c j+hY c j*s) φ := ⟨_,k,fun _ _ _ => rfl⟩
  obtain ⟨G,cG,eG⟩ := mk (fun ξ η φ => Vol c i j*m (Ph ξ η φ)/2*dX u ξ η φ^2) (by unfold dX dS Ph; fun_prop)
  --> G : ℝ × ℝ × ℝ → ℝ;  cG : Continuous G
  --> eG : ∀ (φ t s : ℝ), G (φ, t, s) = Vol c i j * m (Ph (GX c i + hX c i * t) (GY c j + hY c j * s) φ) / 2 * dX u (GX c i + hX c i * t) (GY c j + hY c j * s) φ ^ 2
  obtain ⟨H,cH,eH⟩ := mk (fun ξ η φ => Vol c i j*m (Ph ξ η φ)/2*dY u ξ η φ^2) (by unfold dY dS Ph; fun_prop)
  --> H : ℝ × ℝ × ℝ → ℝ;  cH : Continuous H
  --> eH : ∀ (φ t s : ℝ), H (φ, t, s) = Vol c i j * m (Ph (GX c i + hX c i * t) (GY c j + hY c j * s) φ) / 2 * dY u (GX c i + hX c i * t) (GY c j + hY c j * s) φ ^ 2
  obtain ⟨D,cD,eD⟩ := mk (fun ξ η φ => 1.274*√(ξ^2-1)*√(1-η^2)*dT u ξ η φ) (by unfold dT Ph; fun_prop)
  --> D : ℝ × ℝ × ℝ → ℝ;  cD : Continuous D
  --> eD : ∀ (φ t s : ℝ), D (φ, t, s) = 1.274 * √((GX c i + hX c i * t) ^ 2 - 1) * √(1 - (GY c j + hY c j * s) ^ 2) * dT u (GX c i + hX c i * t) (GY c j + hY c j * s) φ
  let f (φ t s : ℝ) := G (φ,t,s)+H (φ,t,s)+(cd c i j 0+cd c i j 1*(t-0.5)+cd c i j 2*(s-0.5))*u (Pt c i j φ t s)^2
  have F := hc fun φ : UI => ∫ p : UI×UI, f φ p.1 p.2
  --> F : HI (fun φ => ∫ (p : ↑UI × ↑UI), f ↑φ ↑p.1 ↑p.2) (∫ (x : ↑UI) (p : ↑UI × ↑UI), f ↑x ↑p.1 ↑p.2)
  refine ⟨_,_,F,?_,fun φ aL aR bL bR => ?_⟩
  --> ⊢ ((∫ (x : ↑UI) (p : ↑UI × ↑UI), f ↑x ↑p.1 ↑p.2) + …) ≤ …
  · refine le_trans ?_ (C.b.le I.integrableOn (fun φ t s => f φ t s+cd c i j 11*D (φ,t,s)^2) (by fun_prop) fun φ t s a b => ?_)
    --> ⊢ … ≤ ∫ (φ : ↑UI) (p : ↑UI × ↑UI), f ↑φ ↑p.1 ↑p.2 + cd c i j 11 * D (↑φ, ↑p.1, ↑p.2) ^ 2
    · rw [←(h2 fun (φ : UI) (p : UI×UI) => f φ p.1 p.2+cd c i j 11*D (φ,p.1,p.2)^2).e,((h2 fun (φ : UI) (p : UI×UI) => f φ p.1 p.2).add ((h2' fun (φ : UI) (p : UI×UI) => D (φ,p.1,p.2)^2).mul _)).e]
      --> ⊢ … ≤ (∫ (x : ↑UI) (y : ↑UI × ↑UI), f ↑x ↑y.1 ↑y.2) + cd c i j 11 * ∫ (y : ↑UI × ↑UI) (x : ↑UI), D (↑x, ↑y.1, ↑y.2) ^ 2
      refine add_le_add le_rfl (mul_le_mul_of_nonneg_left ((var_avg (fun (φ : UI) (p : UI×UI) => u (Pt c i j φ p.1 p.2)) (by fun_prop)).trans (HI.le (hc _) (hc _) fun p => ?_)) a0)
      --> p : ↑UI × ↑UI  ⊢ (Vr fun x => u (Pt c i j ↑x ↑p.1 ↑p.2)) ≤ ∫ (x : ↑UI), D (↑x, ↑p.1, ↑p.2) ^ 2
      exact wirt (fun φ => u (Pt c i j φ p.1 p.2)) (fun φ => D (φ,p.1,p.2)) (by fun_prop) (by fun_prop) (fun φ => by rw [eD]; exact hPhi h _ _ _) (by simp [Pt,Ph])
    --> φ t s : ℝ;  a : O1 t;  b : O1 s
    --> ⊢ f φ t s + cd c i j 11 * D (φ, t, s) ^ 2 ≤ 2 * π * 1.274 * hX c i * hY c j * JJ (GX c i + hX c i * t) (GY c j + hY c j * s) * (m (Ph (GX c i + hX c i * t) (GY c j + hY c j * s) φ) * gs u (Ph (GX c i + hX c i * t) (GY c j + hY c j * s) φ) / 2 + Q (Ph (GX c i + hX c i * t) (GY c j + hY c j * s) φ) * u (Ph (GX c i + hX c i * t) (GY c j + hY c j * s) φ) ^ 2)
    · have o := C.b.om a b; have q := (P φ a b).q; have r := mul_le_mul_of_nonneg_right (P φ a b).a (sq_nonneg (D (φ,t,s)))
      --> o : Om (GX c i + hX c i * t) (GY c j + hY c j * s)
      --> q : aff (cd c i j 0) (cd c i j 1) (cd c i j 2) t s ≤ Vol c i j * (JJ (GX c i + hX c i * t) (GY c j + hY c j * s) * Q (Pt c i j φ t s))
      --> r : cd c i j 11 * D (φ, t, s) ^ 2 ≤ Vol c i j * m (Pt c i j φ t s) / 2 * (1 / ((GX c i + hX c i * t) ^ 2 - 1) + 1 / (1 - (GY c j + hY c j * s) ^ 2)) * D (φ, t, s) ^ 2
      simp only [f,eG,eH,eD,Pt,aff] at q r ⊢; rw [←Vol]
      --> q : cd c i j 0 + cd c i j 1 * (t - 0.5) + cd c i j 2 * (s - 0.5) ≤ Vol c i j * (… * Q (Ph (GX c i + hX c i * t) (GY c j + hY c j * s) φ))
      --> r : cd c i j 11 * (1.274 * √((GX c i + hX c i * t) ^ 2 - 1) * √(1 - (GY c j + hY c j * s) ^ 2) * dT u (GX c i + hX c i * t) (GY c j + hY c j * s) φ) ^ 2 ≤ Vol c i j * m (Ph (GX c i + hX c i * t) (GY c j + hY c j * s) φ) / 2 * … * (1.274 * √((GX c i + hX c i * t) ^ 2 - 1) * √(1 - (GY c j + hY c j * s) ^ 2) * dT u (GX c i + hX c i * t) (GY c j + hY c j * s) φ) ^ 2
      --> ⊢ (long)
      generalize GX c i+hX c i*t=ξ at *; generalize GY c j+hY c j*s=η at *
      --> ξ η : ℝ;  o : Om ξ η
      --> q : cd c i j 0 + cd c i j 1 * (t - 0.5) + cd c i j 2 * (s - 0.5) ≤ Vol c i j * (JJ ξ η * Q (Ph ξ η φ))
      --> r : cd c i j 11 * (1.274 * √(ξ ^ 2 - 1) * √(1 - η ^ 2) * dT u ξ η φ) ^ 2 ≤ Vol c i j * m (Ph ξ η φ) / 2 * (1 / (ξ ^ 2 - 1) + 1 / (1 - η ^ 2)) * (1.274 * √(ξ ^ 2 - 1) * √(1 - η ^ 2) * dT u ξ η φ) ^ 2
      --> ⊢ Vol c i j * m (Ph ξ η φ) / 2 * dX u ξ η φ ^ 2 + Vol c i j * m (Ph ξ η φ) / 2 * dY u ξ η φ ^ 2 + (cd c i j 0 + cd c i j 1 * (t - 0.5) + cd c i j 2 * (s - 0.5)) * u (Ph ξ η φ) ^ 2 + cd c i j 11 * (1.274 * √(ξ ^ 2 - 1) * √(1 - η ^ 2) * dT u ξ η φ) ^ 2 ≤ Vol c i j * JJ ξ η * (m (Ph ξ η φ) * gs u (Ph ξ η φ) / 2 + Q (Ph ξ η φ) * u (Ph ξ η φ) ^ 2)
      have r := r.trans_eq (c:=Vol c i j*m (Ph ξ η φ)/2*JJ ξ η*dT u ξ η φ^2) (by have := o.a; have := o.b; simp only [mul_pow,sq_sqrt o.a.le,sq_sqrt o.b.le,JJ]; field_simp; /-> this✝ : 0 < ξ ^ 2 - 1;  this : 0 < 1 - η ^ 2  ⊢ Vol c i j * m (Ph ξ η φ) * (1 - η ^ 2 + (ξ ^ 2 - 1)) * 1.274 ^ 2 * dT u ξ η φ ^ 2 = Vol c i j * m (Ph ξ η φ) * dT u ξ η φ ^ 2 * 1.623076 * (ξ ^ 2 - η ^ 2) -/ ring)
      --> r : … ≤ Vol c i j * m (Ph ξ η φ) / 2 * JJ ξ η * dT u ξ η φ ^ 2
      linear_combination u (Ph ξ η φ)^2*q+r-Vol c i j*m (Ph ξ η φ)/2*o.gs u φ
  --> φ : ↑UI;  aL aR bL bR : ℝ  ⊢ … ≤ ∫ (p : ↑UI × ↑UI), f ↑φ ↑p.1 ↑p.2
  have e1 (s) : Pt c (i+1) j φ 0 s=Pt c i j φ 1 s := by simp [Pt,hX]
  have e2 (s) : Pt c i (j+1) φ s 0=Pt c i j φ s 1 := by simp [Pt,hY]
  simp only [e1,e2]
  --> ⊢ … + flx (px c i j) (px c (i + 1) j) (cd c i j 5) aL aR … (∫ (s : ↑UI), u (Pt c i j (↑φ) 1 ↑s)) (um c u φ i j) + flx (py c i j) (py c i (j + 1)) (cd c i j 8) bL bR … (∫ (t : ↑UI), u (Pt c i j (↑φ) (↑t) 1)) (um c u φ i j) ≤ ∫ (p : ↑UI × ↑UI), f ↑φ ↑p.1 ↑p.2
  refine cell2 (u1:=cd c i j 6) (ka:=cd c i j 7) (v1:=cd c i j 9) (kb:=cd c i j 10) (U:=fun t s => u (Pt c i j φ t s)) (G:=fun t s => G (φ,t,s)) (H:=fun t s => H (φ,t,s)) ⟨p1,p2,fun t s a b => ?_⟩ ⟨p3,p4,fun s t b a => ?_⟩ c0 (by fun_prop) (by fun_prop) (by fun_prop) e0 os aL aR bL bR <;> have o := C.b.om a b
  --> t s : ℝ;  a : O1 t;  b : O1 s;  o : Om (GX c i + hX c i * t) (GY c j + hY c j * s)
  --> ⊢ ∃ d P, HasDerivAt (fun t => (fun t s => u (Pt c i j (↑φ) t s)) t s) d t ∧ P * d ^ 2 ≤ (fun t s => G (↑φ, t, s)) t s ∧ DirOK (px c i j) (px c (i + 1) j) (cd c i j 5) (cd c i j 6) (cd c i j 7) (cd c i j 4) P t s
  · refine ⟨_,_,((o.hX h φ).comp t (((hasDerivAt_id' t).const_mul (hX c i)).const_add (GX c i)) :),le_of_eq ?_,(P φ a b).x⟩
    --> ⊢ Vol c i j * m (Pt c i j (↑φ) t s) / 2 / hX c i ^ 2 * ((GX c i + hX c i * t) ^ 2 - 1) * (dX u (GX c i + hX c i * t) (GY c j + hY c j * s) ↑φ / √((GX c i + hX c i * t) ^ 2 - 1) * (hX c i * 1)) ^ 2 = (fun t s => G (↑φ, t, s)) t s
    have := o.a; simp only [eG,Pt,mul_pow,div_pow,sq_sqrt o.a.le]; /-> this : 0 < (GX c i + hX c i * t) ^ 2 - 1  ⊢ Vol c i j * m (Ph (GX c i + hX c i * t) (GY c j + hY c j * s) ↑φ) / 2 / hX c i ^ 2 * ((GX c i + hX c i * t) ^ 2 - 1) * (… ^ 2 / ((GX c i + hX c i * t) ^ 2 - 1) * (hX c i ^ 2 * 1 ^ 2)) = Vol c i j * m (Ph (GX c i + hX c i * t) (GY c j + hY c j * s) ↑φ) / 2 * dX u (GX c i + hX c i * t) (GY c j + hY c j * s) ↑φ ^ 2 -/ field_simp
  --> s t : ℝ;  b : O1 s;  a : O1 t;  o : Om (GX c i + hX c i * t) (GY c j + hY c j * s)
  --> ⊢ ∃ d P, HasDerivAt (fun t_1 => (fun s t => u (Pt c i j (↑φ) t s)) t_1 t) d s ∧ P * d ^ 2 ≤ (fun s t => H (↑φ, t, s)) s t ∧ DirOK (py c i j) (py c i (j + 1)) (cd c i j 8) (cd c i j 9) (cd c i j 10) (cd c i j 4) P s t
  · refine ⟨_,_,((o.hY h φ).comp s (((hasDerivAt_id' s).const_mul (hY c j)).const_add (GY c j)) :),le_of_eq ?_,(P φ a b).y⟩
    --> ⊢ Vol c i j * m (Pt c i j (↑φ) t s) / 2 / hY c j ^ 2 * (1 - (GY c j + hY c j * s) ^ 2) * (dY u (GX c i + hX c i * t) (GY c j + hY c j * s) ↑φ / √(1 - (GY c j + hY c j * s) ^ 2) * (hY c j * 1)) ^ 2 = (fun s t => H (↑φ, t, s)) s t
    have := o.b; simp only [eH,Pt,mul_pow,div_pow,sq_sqrt o.b.le]; /-> this : 0 < 1 - (GY c j + hY c j * s) ^ 2  ⊢ Vol c i j * m (Ph (GX c i + hX c i * t) (GY c j + hY c j * s) ↑φ) / 2 / hY c j ^ 2 * (1 - (GY c j + hY c j * s) ^ 2) * (… ^ 2 / (1 - (GY c j + hY c j * s) ^ 2) * (hY c j ^ 2 * 1 ^ 2)) = Vol c i j * m (Ph (GX c i + hX c i * t) (GY c j + hY c j * s) ↑φ) / 2 * dY u (GX c i + hX c i * t) (GY c j + hY c j * s) ↑φ ^ 2 -/ field_simp
end
noncomputable section
open MeasureTheory Real Function Finset Numerics
def Cs := range n1 ×ˢ range n2
lemma mCs {p : ℕ×ℕ} : p∈Cs ↔ p.1 < n1 ∧ p.2 < n2 := by simp [Cs]
lemma g_mono {g : ℕ → ℝ} {n} (h : ∀ i < n, g i ≤ g (i+1)) {i j} (a : i ≤ j) (b : j ≤ n) : g i ≤ g j := …  -- left out, as it's much like another proof
lemma g_ex (g : ℕ → ℝ) {n x} (a : g 0 ≤ x) (b : x < g n) : ∃ i < n, g i ≤ x ∧ x < g (i+1) := by
  induction n with
  | zero => linarith
  | succ n ih => rcases le_or_gt (g n) x with h|h; exact ⟨n,by omega,h,b⟩; exact (ih h).imp fun i k => ⟨by omega,k.2⟩
def Grid (c) := GX c 0=1 ∧ GY c 0 = -1 ∧ GY c n2=1 ∧ (∀ i < n1, GX c i < GX c (i+1)) ∧ ∀ j < n2, GY c j < GY c (j+1)
lemma mSS {c i j x} : x∈SS c i j ↔ Off x ∧ (GX c i ≤ xi x ∧ xi x < GX c (i+1)) ∧ GY c j ≤ et x ∧ et x < GY c (j+1) := by simp [SS,Sc,hX,hY]
lemma Grid.bx {c i j} (G : Grid c) (a : i < n1) (b : j < n2) : Bx (GX c i) (hX c i) (GY c j) (hY c j) := by
  obtain ⟨x0,y0,y1,X,Y⟩ := G
  --> x0 : GX c 0 = 1;  y0 : GY c 0 = -1;  y1 : GY c n2 = 1;  X : ∀ i < n1, GX c i < GX c (i + 1)
  --> Y : ∀ j < n2, GY c j < GY c (j + 1)
  exact ⟨x0 ▸ g_mono (fun i h => (X i h).le) i.zero_le a.le,sub_pos.2 (X i a),y0 ▸ g_mono (fun i h => (Y i h).le) j.zero_le b.le,sub_pos.2 (Y j b),by simpa [hY,y1] using g_mono (fun i h => (Y i h).le) b le_rfl⟩
lemma Grid.sum {c p x} (G : Grid c) (a : p∈Cs) (m : x∈SS c p.1 p.2) (f : ℕ×ℕ → Space → ℝ) : ∑ q∈Cs, (SS c q.1 q.2).indicator (f q) x=f p x := by
  have u {g : ℕ → ℝ} {n i j x} (h : ∀ i < n, g i < g (i+1)) (a : i < n) (b : g i ≤ x) (c : x < g (j+1)) : i ≤ j := not_lt.1 fun k => by linarith [g_mono (fun i k => (h i k).le) (show j+1 ≤ i from k) a.le]
  rw [sum_eq_single_of_mem p a,Set.indicator_of_mem m]
  --> ⊢ ∀ b ∈ Cs, b ≠ p → (SS c b.1 b.2).indicator (f b) x = 0
  refine fun q b e => Set.indicator_of_notMem (fun k => e ?_) _
  --> q : ℕ × ℕ;  b : q ∈ Cs;  e : q ≠ p;  k : x ∈ SS c q.1 q.2  ⊢ q = p
  rw [mCs] at a b; rw [mSS] at m k; obtain ⟨_,_,_,X,Y⟩ := G
  --> a : p.1 < n1 ∧ p.2 < n2
  --> m : Off x ∧ (GX c p.1 ≤ xi x ∧ xi x < GX c (p.1 + 1)) ∧ GY c p.2 ≤ et x ∧ et x < GY c (p.2 + 1)
  --> b : q.1 < n1 ∧ q.2 < n2
  --> k : Off x ∧ (GX c q.1 ≤ xi x ∧ xi x < GX c (q.1 + 1)) ∧ GY c q.2 ≤ et x ∧ et x < GY c (q.2 + 1)
  --> left✝² : GX c 0 = 1;  left✝¹ : GY c 0 = -1;  left✝ : GY c n2 = 1;  X : ∀ i < n1, GX c i < GX c (i + 1)
  --> Y : ∀ j < n2, GY c j < GY c (j + 1)
  exact Prod.ext ((u X b.1 k.2.1.1 m.2.1.2).antisymm (u X a.1 m.2.1.1 k.2.1.2)) ((u Y b.2 k.2.2.1 m.2.2.2).antisymm (u Y a.2 m.2.2.1 k.2.2.2))
lemma out_sum {c x} (h : ¬∃ p∈Cs, x∈SS c p.1 p.2) (f : ℕ×ℕ → Space → ℝ) : ∑ q∈Cs, (SS c q.1 q.2).indicator (f q) x=0 := sum_eq_zero fun q a => Set.indicator_of_notMem (fun k => h ⟨q,a,k⟩) _
lemma Grid.out {c x} (G : Grid c) (o : Off x) (h : ¬∃ p∈Cs, x∈SS c p.1 p.2) : GX c n1 ≤ xi x := not_lt.1 fun k => by
  --> ⊢ False
  obtain ⟨i,a,b⟩ := g_ex (GX c) (G.1.trans_le o.ex.1.1.le) k
  --> i : ℕ;  a : i < n1;  b : GX c i ≤ xi x ∧ xi x < GX c (i + 1)
  obtain ⟨j,d,e⟩ := g_ex (GY c) (G.2.1.trans_le o.ex.1.2.1.le) (o.ex.1.2.2.trans_eq G.2.2.1.symm)
  --> j : ℕ;  d : j < n2;  e : GY c j ≤ et x ∧ et x < GY c (j + 1)
  exact h ⟨(i,j),mCs.2 ⟨a,d⟩,mSS.2 ⟨o,b,e⟩⟩
lemma hi_cells (c) (f : ℕ×ℕ → Space → ℝ) (h : ∀ p∈Cs, IntegrableOn (f p) (SS c p.1 p.2)) : HI (fun x => ∑ q∈Cs, (SS c q.1 q.2).indicator (f q) x) (∑ q∈Cs, ∫ x in SS c q.1 q.2, f q x) :=
  HI.sum _ fun p a => ⟨(h p a).integrable_indicator (Sc_m _ _ _ _),integral_indicator (Sc_m _ _ _ _)⟩
structure Disc (c : ℕ) : Prop where
  p : (∀ j < n2, px c 0 j=0 ∧ px c n1 j=0) ∧ ∀ i < n1, py c i 0=0 ∧ py c i n2=0
  b : ∀ i < n1, ∀ j < n2, 0 < cd c i j 16 ∧ 0 ≤ wx c i j ∧ 0 ≤ wy c i j ∧ 0 ≤ cd c i j 0-cd c i j 3+cd c i j 11+(wx c i j*(1-cd c (i-1) j 16/cd c i j 16)+wx c (i+1) j*(1-cd c (i+1) j 16/cd c i j 16))+(wy c i j*(1-cd c i (j-1) 16/cd c i j 16)+wy c i (j+1)*(1-cd c i (j+1) 16/cd c i j 16))
  r : (psd NS fun a b => (if b=a then (if a < n2 then 0 else 1) else 0) + -Pm c n1 a b) ∧ ∀ i < n1, psd (NS+NS) (stage c i)
def Ji (x : Space) := 1/(‖x-zax (-1.274)‖*‖x-zax 1.274‖)
lemma Om.Ji {ξ η} (o : Om ξ η) (φ) : Ji (Ph ξ η φ)=1/JJ ξ η := by rw [_root_.Ji,o.rA,o.rB,JJ]; congr 1; /-> ⊢ 1.274 * (ξ + η) * (1.274 * (ξ - η)) = 1.623076 * (ξ ^ 2 - η ^ 2) -/ ring
lemma CellOK.nrm {c i j m Q} (C : CellOK c i j m Q) : IntegrableOn (fun x => (∑ k∈range nR, chi c k i j^2)*Ji x^2) (SS c i j) ∧ ∫ x in SS c i j, (∑ k∈range nR, chi c k i j^2)*Ji x^2 ≤ Vol c i j^2*cd c i j 12 := by
  have ⟨_,hx,_,hy,_⟩ := C.b
  --> left✝¹ : 1 ≤ GX c i;  hx : 0 < hX c i;  left✝ : -1 ≤ GY c j;  hy : 0 < hY c j
  --> right✝ : GY c j + hY c j ≤ 1
  have V : 0 < Vol c i j := by unfold Vol; /-> ⊢ 0 < 2 * π * 1.274 * hX c i * hY c j -/ positivity
  have I : IntegrableOn (fun x => (∑ k∈range nR, chi c k i j^2)*Ji x^2) (SS c i j) := by
    refine Integrable.mono' (((adm_vn.cm (-Vol c i j*(cd c i j 12+|cd c i j 13|+|cd c i j 14|))).l.integrableOn_isCompact (isCompact_closedBall (zax 1.274) (2.548*GX c (i+1)))).mono_set fun x h => ?_) (Measurable.aestronglyMeasurable (by unfold Ji; fun_prop)) ((ae_restrict_mem (Sc_m _ _ _ _)).mono fun x h => ?_)
    --> x : Space;  h : x ∈ SS c i j  ⊢ x ∈ Metric.closedBall (zax 1.274) (2.548 * GX c (i + 1))
    · have := (mSS.1 h).2.1.2; rw [xi,div_lt_iff₀ (by norm_num)] at this; rw [mem_closedBall_iff_norm]; /-> this : ‖x - zax (-1.274)‖ + ‖x - zax 1.274‖ < GX c (i + 1) * 2.548  ⊢ ‖x - zax 1.274‖ ≤ 2.548 * GX c (i + 1) -/ linarith [norm_nonneg (x-zax (-1.274))]
    --> x : Space;  h : x ∈ Sc (GX c i) (hX c i) (GY c j) (hY c j)
    --> ⊢ ‖…‖ ≤ -Vol c i j * (cd c i j 12 + |cd c i j 13| + |cd c i j 14|) * vn x
    obtain ⟨φ,_,t,a,s,b,o,rfl⟩ := C.b.ex h
    --> φ : ℝ;  left✝ : φ ∈ Set.Ico 0 1;  t : ℝ;  a : t ∈ Set.Ico 0 1;  s : ℝ;  b : s ∈ Set.Ico 0 1
    --> o : Om (GX c i + hX c i * t) (GY c j + hY c j * s)
    --> h : Ph (GX c i + hX c i * t) (GY c j + hY c j * s) φ ∈ Sc (GX c i) (hX c i) (GY c j) (hY c j)
    --> ⊢ ‖(∑ k ∈ range nR, chi c k i j ^ 2) * Ji (Ph (GX c i + hX c i * t) (GY c j + hY c j * s) φ) ^ 2‖ ≤ … * vn (Ph (GX c i + hX c i * t) (GY c j + hY c j * s) φ)
    have J := o.J
    --> J : 0 < JJ (GX c i + hX c i * t) (GY c j + hY c j * s)
    have ab (q : ℝ) {t : ℝ} (a : t∈Set.Ico 0 1) : q*(t-0.5) ≤ |q| := by nlinarith [a.1,a.2,le_abs_self q,neg_abs_le q]
    have n := (C.p φ t a s b o).n.trans (mul_le_mul_of_nonneg_left (add_le_add (add_le_add le_rfl (ab _ a)) (ab _ b)) (by positivity))
    --> n : ∑ k ∈ range nR, chi c k i j ^ 2 ≤ Vol c i j * JJ (GX c i + hX c i * t) (GY c j + hY c j * s) * (cd c i j 12 + |cd c i j 13| + |cd c i j 14|)
    have p : 0 ≤ ∑ k∈range nR, chi c k i j^2 := by positivity
    rw [norm_of_nonneg (by positivity),o.Ji,show vn (Ph _ _ φ)=_/_ from eq_div_of_mul_eq J.ne' ((mul_comm _ _).trans (o.vn φ))]
    --> ⊢ (∑ k ∈ range nR, chi c k i j ^ 2) * (1 / JJ (GX c i + hX c i * t) (GY c j + hY c j * s)) ^ 2 ≤ … * (-15.288 * (GX c i + hX c i * t) / JJ (GX c i + hX c i * t) (GY c j + hY c j * s))
    have := mul_le_mul_of_nonneg_left o.1.le (p.trans n)
    --> this : Vol c i j * JJ (GX c i + hX c i * t) (GY c j + hY c j * s) * (cd c i j 12 + |cd c i j 13| + |cd c i j 14|) * 1 ≤ Vol c i j * JJ (GX c i + hX c i * t) (GY c j + hY c j * s) * (cd c i j 12 + |cd c i j 13| + |cd c i j 14|) * (GX c i + hX c i * t)
    field_simp; /-> ⊢ ∑ x ∈ range nR, chi c x i j ^ 2 ≤ (GX c i + hX c i * t) * … * Vol c i j * … * 15.288 -/ linarith
  refine ⟨I,?_⟩
  --> ⊢ ∫ (x : Space) in SS c i j, (∑ k ∈ range nR, chi c k i j ^ 2) * Ji x ^ 2 ≤ Vol c i j ^ 2 * cd c i j 12
  have := C.b.le I.neg (fun _ t s => -Vol c i j^2*aff (cd c i j 12) (cd c i j 13) (cd c i j 14) t s) (by unfold aff; fun_prop) fun φ t s a b => by
    --> φ t s : ℝ;  a : O1 t;  b : O1 s
    --> ⊢ -Vol c i j ^ 2 * aff (cd c i j 12) (cd c i j 13) (cd c i j 14) t s ≤ 2 * π * 1.274 * hX c i * hY c j * JJ (GX c i + hX c i * t) (GY c j + hY c j * s) * (-fun x => …) (Ph (GX c i + hX c i * t) (GY c j + hY c j * s) φ)
    have o := C.b.om a b; have J := o.J
    --> o : Om (GX c i + hX c i * t) (GY c j + hY c j * s)
    --> J : 0 < JJ (GX c i + hX c i * t) (GY c j + hY c j * s)
    have n := (C.p φ t ⟨a.1.le,a.2⟩ s ⟨b.1.le,b.2⟩ o).n
    --> n : ∑ k ∈ range nR, chi c k i j ^ 2 ≤ Vol c i j * JJ (GX c i + hX c i * t) (GY c j + hY c j * s) * aff (cd c i j 12) (cd c i j 13) (cd c i j 14) t s
    rw [←Vol,Pi.neg_apply,o.Ji]; field_simp; /-> ⊢ -(Vol c i j * … * …) ≤ -∑ x ∈ range nR, chi c x i j ^ 2 -/ linarith
  --> this : ∫ (φ : ↑UI) (p : ↑UI × ↑UI), -Vol c i j ^ 2 * aff (cd c i j 12) (cd c i j 13) (cd c i j 14) ↑p.1 ↑p.2 ≤ ∫ (x : Space) in Sc (GX c i) (hX c i) (GY c j) (hY c j), (-fun x => (∑ k ∈ range nR, chi c k i j ^ 2) * Ji x ^ 2) x
  rw [(((((hk (cd c i j 12)).add ((hid.prod (hk (X:=UI) 1)).mul (cd c i j 13))).add (((hk (X:=UI) 1).prod hid).mul (cd c i j 14))).mul (-Vol c i j^2)).cg (g:=fun p : UI×UI => -Vol c i j^2*aff (cd c i j 12) (cd c i j 13) (cd c i j 14) p.1 p.2) (fun _ => by unfold aff; ring) rfl).e] at this
  --> this : ∫ (φ : ↑UI), -Vol c i j ^ 2 * (cd c i j 12 + cd c i j 13 * (0 * 1) + cd c i j 14 * (1 * 0)) ≤ …
  simpa [integral_neg,SS] using this
lemma oneB {c m Q} (G : Grid c) (D : Disc c) (C : ∀ p∈Cs, CellOK c p.1 p.2 m Q) (cm : Continuous m) (m0 : ∀ x, 0 ≤ m x) (aQ : Adm Q) (O : ∀ x, Off x → GX c n1 ≤ xi x → 0 ≤ Q x) : OneB m Q (∑ i∈range n1, ∑ j∈range n2, cd c i j 12) := by
  have V (p) (h : p∈Cs) : 0 < Vol c p.1 p.2 := by have ⟨_,_,_,_,_⟩ := (C p h).b; unfold Vol; /-> left✝³ : 1 ≤ GX c p.1;  left✝² : 0 < hX c p.1;  left✝¹ : -1 ≤ GY c p.2;  left✝ : 0 < hY c p.2;  right✝ : GY c p.2 + hY c p.2 ≤ 1  ⊢ 0 < 2 * π * 1.274 * hX c p.1 * hY c p.2 -/ positivity
  let χ (k x) := ∑ q∈Cs, (SS c q.1 q.2).indicator (fun x => chi c k q.1 q.2*Ji x/Vol c q.1 q.2) x
  have mχ (k) : Measurable (χ k) := Finset.measurable_sum _ fun q _ => Measurable.indicator (by unfold Ji; fun_prop) (Sc_m _ _ _ _)
  have N := (hi_cells c (fun p x => (∑ k∈range nR, chi c k p.1 p.2^2)*Ji x^2/Vol c p.1 p.2^2) fun p h => (C p h).nrm.1.div_const _).cg (g:=fun x => ∑ k∈range nR, χ k x^2) (fun x => by
    --> x : Space
    --> ⊢ ∑ k ∈ range nR, χ k x ^ 2 = ∑ q ∈ Cs, (SS c q.1 q.2).indicator (fun x => (∑ k ∈ range nR, chi c k q.1 q.2 ^ 2) * Ji x ^ 2 / Vol c q.1 q.2 ^ 2) x
    by_cases h : ∃ p∈Cs, x∈SS c p.1 p.2
    --> h : ∃ p ∈ Cs, x ∈ SS c p.1 p.2
    · obtain ⟨p,a,b⟩ := h; /-> p : ℕ × ℕ;  a : p ∈ Cs;  b : x ∈ SS c p.1 p.2 -/ simp only [χ,G.sum a b,div_pow,mul_pow,sum_mul,sum_div]
    --> h : ¬∃ p ∈ Cs, x ∈ SS c p.1 p.2
    · simp [χ,out_sum h]) rfl
  --> N : HI (fun x => ∑ k ∈ range nR, χ k x ^ 2) (∑ q ∈ Cs, ∫ (x : Space) in SS c q.1 q.2, (∑ k ∈ range nR, chi c k q.1 q.2 ^ 2) * Ji x ^ 2 / Vol c q.1 q.2 ^ 2)
  have L (k) (h : k∈range nR) : MemLp (χ k) 2 := (memLp_two_iff_integrable_sq (mχ k).aestronglyMeasurable).2 (N.i.mono' ((mχ k).pow_const 2).aestronglyMeasurable (.of_forall fun x => by rw [norm_of_nonneg (sq_nonneg _)]; /-> k : ℕ;  h : k ∈ range nR;  x : Space  ⊢ χ k x ^ 2 ≤ ∑ k ∈ range nR, χ k x ^ 2 -/ exact single_le_sum (f:=fun k => χ k x^2) (fun _ _ => sq_nonneg _) h))
  refine ⟨range nR,χ,L,?_,fun u h => ?_⟩
  --> ⊢ ∑ k ∈ range nR, ∫ (y : Space), χ k y ^ 2 ≤ ∑ i ∈ range n1, ∑ j ∈ range n2, cd c i j 12
  · rw [←integral_finset_sum _ fun k h => (L k h).integrable_sq,N.e,←sum_product']
    --> ⊢ ∑ q ∈ Cs, ∫ (x : Space) in SS c q.1 q.2, (∑ k ∈ range nR, chi c k q.1 q.2 ^ 2) * Ji x ^ 2 / Vol c q.1 q.2 ^ 2 ≤ ∑ x ∈ range n1 ×ˢ range n2, cd c x.1 x.2 12
    refine sum_le_sum fun p h => ?_; rw [integral_div,div_le_iff₀' (pow_pos (V p h) 2)]; /-> p : ℕ × ℕ;  h : p ∈ Cs  ⊢ ∫ (a : Space) in SS c p.1 p.2, (∑ k ∈ range nR, chi c k p.1 p.2 ^ 2) * Ji a ^ 2 ≤ Vol c p.1 p.2 ^ 2 * cd c p.1 p.2 12 -/ exact (C p h).nrm.2
  --> u : Space → ℝ;  h : Test u
  --> ⊢ 0 ≤ (∫ (y : Space), m y * gs u y / 2 + Q y * u y ^ 2) + ∑ k ∈ range nR, (∫ (y : Space), χ k y * u y) ^ 2
  have cu := h.c
  --> cu : Continuous u
  have e (k) (hk : k∈range nR) : ∫ y, χ k y*u y = ∑ i∈range n1, ∑ j∈range n2, chi c k i j*∫ φ, um c u φ i j := by
    have I : Integrable fun y => χ k y*u y := (L k hk).integrable_mul h.l2
    rw [←sum_product']; refine ((hi_cells c (fun _ y => χ k y*u y) fun _ _ => I.integrableOn).cg (fun x => ?_) (sum_congr rfl fun p hp => ?_)).e
    --> x : Space  ⊢ χ k x * u x = ∑ q ∈ Cs, (SS c q.1 q.2).indicator (fun y => χ k y * u y) x
    · by_cases h : ∃ p∈Cs, x∈SS c p.1 p.2
      --> h : ∃ p ∈ Cs, x ∈ SS c p.1 p.2
      · obtain ⟨p,a,b⟩ := h; /-> h : Test u;  p : ℕ × ℕ;  a : p ∈ Cs;  b : x ∈ SS c p.1 p.2 -/ rw [G.sum a b]
      --> h : ¬∃ p ∈ Cs, x ∈ SS c p.1 p.2
      · simp [χ,out_sum h]
    --> p : ℕ × ℕ;  hp : p ∈ Cs
    --> ⊢ chi c k p.1 p.2 * ∫ (φ : ↑UI), um c u φ p.1 p.2 = ∫ (x : Space) in SS c p.1 p.2, χ k x * u x
    have B := (C p hp).b
    --> B : Bx (GX c p.1) (hX c p.1) (GY c p.2) (hY c p.2)
    have l (z : ℝ) := B.le (I.const_mul z).integrableOn (fun φ t s => z*(chi c k p.1 p.2*u (Pt c p.1 p.2 φ t s))) (by fun_prop) fun φ t s a b => by
      --> z φ t s : ℝ;  a : O1 t;  b : O1 s
      --> ⊢ z * (chi c k p.1 p.2 * u (Pt c p.1 p.2 φ t s)) ≤ 2 * π * 1.274 * hX c p.1 * hY c p.2 * JJ (GX c p.1 + hX c p.1 * t) (GY c p.2 + hY c p.2 * s) * (z * (χ k (Ph (GX c p.1 + hX c p.1 * t) (GY c p.2 + hY c p.2 * s) φ) * u (Ph (GX c p.1 + hX c p.1 * t) (GY c p.2 + hY c p.2 * s) φ)))
      have o := B.om a b; have J := o.J; have := V p hp; have ⟨_,x,_,y,_⟩ := B
      --> o : Om (GX c p.1 + hX c p.1 * t) (GY c p.2 + hY c p.2 * s)
      --> J : 0 < JJ (GX c p.1 + hX c p.1 * t) (GY c p.2 + hY c p.2 * s);  this : 0 < Vol c p.1 p.2
      --> left✝¹ : 1 ≤ GX c p.1;  x : 0 < hX c p.1;  left✝ : -1 ≤ GY c p.2;  y : 0 < hY c p.2
      --> right✝ : GY c p.2 + hY c p.2 ≤ 1
      have m : Pt c p.1 p.2 φ t s∈SS c p.1 p.2 := ⟨o.off φ,by rw [Pt,o.xi,o.et]; /-> ⊢ GX c p.1 + hX c p.1 * t ∈ Set.Ico (GX c p.1) (GX c p.1 + hX c p.1) ∧ GY c p.2 + hY c p.2 * s ∈ Set.Ico (GY c p.2) (GY c p.2 + hY c p.2) -/ refine ⟨⟨?_,?_⟩,?_,?_⟩ <;> nlinarith only [a.1,a.2,b.1,b.2,x,y]⟩
      rw [←Vol,←Pt]; simp only [χ,G.sum hp m]; rw [Pt,o.Ji]; apply le_of_eq; /-> ⊢ z * (chi c k p.1 p.2 * …) = Vol c p.1 p.2 * JJ (GX c p.1 + hX c p.1 * t) (GY c p.2 + hY c p.2 * s) * (z * (chi c k p.1 p.2 * (1 / JJ (GX c p.1 + hX c p.1 * t) (GY c p.2 + hY c p.2 * s)) / Vol c p.1 p.2 * u (Ph (GX c p.1 + hX c p.1 * t) (GY c p.2 + hY c p.2 * s) φ))) -/ field_simp
    --> l : ∀ (z : ℝ), ∫ (φ : ↑UI) (p_1 : ↑UI × ↑UI), z * (chi c k p.1 p.2 * u (Pt c p.1 p.2 ↑φ ↑p_1.1 ↑p_1.2)) ≤ ∫ (x : Space) in Sc (GX c p.1) (hX c p.1) (GY c p.2) (hY c p.2), z * (χ k x * u x)
    simp only [integral_const_mul] at l; unfold um SS; /-> l : ∀ (z : ℝ), z * (chi c k p.1 p.2 * ∫ (a : ↑UI) (a_1 : ↑UI × ↑UI), u (Pt c p.1 p.2 ↑a ↑a_1.1 ↑a_1.2)) ≤ z * ∫ (a : Space) in …, χ k a * u a  ⊢ chi c k p.1 p.2 * ∫ (φ : ↑UI) (p_1 : ↑UI × ↑UI), u (Pt c p.1 p.2 ↑φ ↑p_1.1 ↑p_1.2) = ∫ (x : Space) in Sc (GX c p.1) (hX c p.1) (GY c p.2) (hY c p.2), χ k x * u x -/ linarith [l 1,l (-1)]
  have I : Integrable fun y => m y*gs u y/2+Q y*u y^2 := ((h.gs (.c cm)).div_const 2).add (aQ.i2 h)
  have S := hi_cells c _ fun _ _ => I.integrableOn
  --> S : HI (fun x => ∑ q ∈ Cs, (SS c q.1 q.2).indicator (fun y => m y * gs u y / 2 + Q y * u y ^ 2) x) (∑ q ∈ Cs, ∫ (x : Space) in SS c q.1 q.2, m x * gs u x / 2 + Q x * u x ^ 2)
  have s := integral_mono_ae S.i I (ae_off.mono fun x o => by
    --> x : Space;  o : Off x
    --> ⊢ (fun x => ∑ q ∈ Cs, (SS c q.1 q.2).indicator (fun y => m y * gs u y / 2 + Q y * u y ^ 2) x) x ≤ (fun y => m y * gs u y / 2 + Q y * u y ^ 2) x
    by_cases h : ∃ p∈Cs, x∈SS c p.1 p.2
    --> h : ∃ p ∈ Cs, x ∈ SS c p.1 p.2
    · obtain ⟨p,a,b⟩ := h; exact (G.sum a b _).le
    --> h : ¬∃ p ∈ Cs, x ∈ SS c p.1 p.2
    · simp only [out_sum h]; have := m0 x; have := O x o (G.out o h); unfold gs; /-> this✝ : 0 ≤ m x;  this : 0 ≤ Q x  ⊢ 0 ≤ (m x * ∑ k, pd u k x ^ 2) / 2 + Q x * u x ^ 2 -/ positivity)
  --> s : ∫ (x : Space), ∑ q ∈ Cs, (SS c q.1 q.2).indicator (fun y => m y * gs u y / 2 + Q y * u y ^ 2) x ≤ ∫ (x : Space), m x * gs u x / 2 + Q x * u x ^ 2
  rw [S.e] at s
  --> s : ∑ q ∈ Cs, ∫ (x : Space) in SS c q.1 q.2, m x * gs u x / 2 + Q x * u x ^ 2 ≤ …
  choose! F a HF l1 l2 using fun p hp => (C p hp).le cm h I
  --> F : ℕ × ℕ → ↑UI → ℝ;  a : ℕ × ℕ → ℝ;  HF : ∀ p ∈ Cs, HI (F p) (a p)
  --> l1 : ∀ p ∈ Cs, (a p + cd c p.1 p.2 11 * Vr fun φ => um c u φ p.1 p.2) ≤ ∫ (y : Space) in SS c p.1 p.2, m y * gs u y / 2 + Q y * u y ^ 2
  have w0 (j) (k : j < n2) : wx c 0 j=0 ∧ wx c n1 j=0 := by simp [wx,D.p.1 j k]
  have w1 (i) (k : i < n1) : wy c i 0=0 ∧ wy c i n2=0 := by simp [wy,D.p.2 i k]
  have A := form_avg c (um c u) (fun i j => by unfold um; fun_prop) (fun u => by
    --> h : Test u✝;  cu : Continuous u✝
    --> e : ∀ k ∈ range nR, ∫ (y : Space), χ k y * u✝ y = ∑ i ∈ range n1, ∑ j ∈ range n2, chi c k i j * ∫ (φ : ↑UI), um c u✝ φ i j
    --> I : Integrable (fun y => m y * gs u✝ y / 2 + Q y * u✝ y ^ 2) volume
    --> S : HI (fun x => ∑ q ∈ Cs, (SS c q.1 q.2).indicator (fun y => m y * gs u✝ y / 2 + Q y * u✝ y ^ 2) x) (∑ q ∈ Cs, ∫ (x : Space) in SS c q.1 q.2, m x * gs u✝ x / 2 + Q x * u✝ x ^ 2)
    --> s : ∑ q ∈ Cs, ∫ (x : Space) in SS c q.1 q.2, m x * gs u✝ x / 2 + Q x * u✝ x ^ 2 ≤ ∫ (x : Space), m x * gs u✝ x / 2 + Q x * u✝ x ^ 2
    --> l1 : ∀ p ∈ Cs, (a p + cd c p.1 p.2 11 * Vr fun φ => um c u✝ φ p.1 p.2) ≤ ∫ (y : Space) in SS c p.1 p.2, m y * gs u✝ y / 2 + Q y * u✝ y ^ 2
    --> u : ℕ → ℕ → ℝ  ⊢ 0 ≤ Form c u + ∑ i ∈ range n1, ∑ j ∈ range n2, cd c i j 11 * u i j ^ 2
    have a := sum_le_sum (s:=range n2) fun j hj => have k := mem_range.1 hj; barta n1 (wx c · j) (cd c · j 16) (u · j) (w0 j k).1 (w0 j k).2 fun i l => ⟨(D.b i l j k).1,(D.b i l j k).2.1⟩
    --> HF : ∀ p ∈ Cs, HI (F p) (a✝ p);  l1 : ∀ p ∈ Cs, (a✝ p + …) ≤ …
    --> a : ∑ i ∈ range n2, ∑ i_1 ∈ range n1, (wx c i_1 i * (1 - cd c (i_1 - 1) i 16 / cd c i_1 i 16) + wx c (i_1 + 1) i * (1 - cd c (i_1 + 1) i 16 / cd c i_1 i 16)) * u i_1 i ^ 2 ≤ ∑ i ∈ range n2, ∑ i_1 ∈ range n1, wx c i_1 i * (u i_1 i - u (i_1 - 1) i) ^ 2
    have b := sum_le_sum (s:=range n1) fun i hi => have l := mem_range.1 hi; barta n2 (wy c i) (cd c i · 16) (u i) (w1 i l).1 (w1 i l).2 fun j k => ⟨(D.b i l j k).1,(D.b i l j k).2.2.1⟩
    --> b : ∑ i ∈ range n1, ∑ i_1 ∈ range n2, (wy c i i_1 * (1 - cd c i (i_1 - 1) 16 / cd c i i_1 16) + wy c i (i_1 + 1) * (1 - cd c i (i_1 + 1) 16 / cd c i i_1 16)) * u i i_1 ^ 2 ≤ ∑ i ∈ range n1, ∑ i_1 ∈ range n2, wy c i i_1 * (u i i_1 - u i (i_1 - 1)) ^ 2
    have d := sum_nonneg fun i hi => sum_nonneg fun j hj => mul_nonneg (D.b i (mem_range.1 hi) j (mem_range.1 hj)).2.2.2 (sq_nonneg (u i j))
    --> d : 0 ≤ ∑ i ∈ range n1, ∑ i_1 ∈ range n2, (cd c i i_1 0 - cd c i i_1 3 + cd c i i_1 11 + (wx c i i_1 * (1 - cd c (i - 1) i_1 16 / cd c i i_1 16) + wx c (i + 1) i_1 * (1 - cd c (i + 1) i_1 16 / cd c i i_1 16)) + (wy c i i_1 * (1 - cd c i (i_1 - 1) 16 / cd c i i_1 16) + wy c i (i_1 + 1) * (1 - cd c i (i_1 + 1) 16 / cd c i i_1 16))) * u i i_1 ^ 2
    simp only [sum_comm (s:=range n2) (t:=range n1)] at a
    --> a : ∑ y ∈ range n1, ∑ x ∈ range n2, (wx c y x * (1 - cd c (y - 1) x 16 / cd c y x 16) + wx c (y + 1) x * (1 - cd c (y + 1) x 16 / cd c y x 16)) * u y x ^ 2 ≤ ∑ y ∈ range n1, ∑ x ∈ range n2, wx c y x * (u y x - u (y - 1) x) ^ 2
    simp only [Form,colF,add_mul,sum_add_distrib] at a b d ⊢; linarith) (HI.sum Cs HF) fun φ => by
    --> φ : ↑UI  ⊢ Form c (um c u φ) ≤ ∑ i ∈ Cs, F i φ
    refine le_trans (le_of_eq ?_) (sum_le_sum fun p hp => l2 p hp φ (fa (cd c · p.2 5) (um c u φ · p.2) p.1) (fa (cd c · p.2 5) (um c u φ · p.2) (p.1+1)) (fa (cd c p.1 · 8) (um c u φ p.1) p.2) (fa (cd c p.1 · 8) (um c u φ p.1) (p.2+1)))
    have a := sum_congr (s₁:=range n2) rfl fun j hj => have k := D.p.1 j (mem_range.1 hj); flx_sum n1 (px c · j) (cd c · j 5) (fun i => ∫ s : UI, u (Pt c i j φ 0 s)) (um c u φ · j) k.1 k.2
    --> HF : ∀ p ∈ Cs, HI (F p) (a✝ p);  l1 : ∀ p ∈ Cs, (a✝ p + …) ≤ …
    --> a : ∑ j ∈ range n2, ∑ i ∈ range n1, flx (px c i j) (px c (i + 1) j) (cd c i j 5) (fa (fun x => cd c x j 5) (fun x => um c u φ x j) i) (fa (fun x => cd c x j 5) (fun x => um c u φ x j) (i + 1)) (∫ (s : ↑UI), u (Pt c i j (↑φ) 0 ↑s)) (∫ (s : ↑UI), u (Pt c (i + 1) j (↑φ) 0 ↑s)) (um c u φ i j) = ∑ j ∈ range n2, ∑ i ∈ range n1, 2 * px c i j / (cd c i j 5 + cd c (i - 1) j 5) * (um c u φ i j - um c u φ (i - 1) j) ^ 2
    --> ⊢ (long)
    have b := sum_congr (s₁:=range n1) rfl fun i hi => have k := D.p.2 i (mem_range.1 hi); flx_sum n2 (py c i) (cd c i · 8) (fun j => ∫ s : UI, u (Pt c i j φ s 0)) (um c u φ i) k.1 k.2
    --> b : ∑ i ∈ range n1, ∑ i_1 ∈ range n2, flx (py c i i_1) (py c i (i_1 + 1)) (cd c i i_1 8) (fa (fun x => cd c i x 8) (um c u φ i) i_1) (fa (fun x => cd c i x 8) (um c u φ i) (i_1 + 1)) (∫ (s : ↑UI), u (Pt c i i_1 (↑φ) (↑s) 0)) (∫ (s : ↑UI), u (Pt c i (i_1 + 1) (↑φ) (↑s) 0)) (um c u φ i i_1) = ∑ i ∈ range n1, ∑ i_1 ∈ range n2, 2 * py c i i_1 / (cd c i i_1 8 + cd c i (i_1 - 1) 8) * (um c u φ i i_1 - um c u φ i (i_1 - 1)) ^ 2
    --> ⊢ (long)
    simp only [sum_comm (s:=range n2) (t:=range n1)] at a
    simp only [Form,colF,Cs,sum_product,sum_add_distrib,a,b,wx,wy]
  --> A : (Form c fun i j => ∫ (φ : ↑UI), um c u φ i j) ≤ ∑ i ∈ Cs, a i + ∑ i ∈ range n1, ∑ j ∈ range n2, cd c i j 11 * Vr fun φ => um c u φ i j
  have R := riccati c (fun j k => (w0 j k).1) D.r.1 D.r.2 fun i j => ∫ φ, um c u φ i j
  --> R : 0 ≤ (Form c fun i j => ∫ (φ : ↑UI), um c u φ i j) + ∑ k ∈ range nR, (∑ i ∈ range n1, ∑ j ∈ range n2, chi c k i j * ∫ (φ : ↑UI), um c u φ i j) ^ 2
  have t := (sum_le_sum l1).trans s
  --> t : ∑ i ∈ Cs, (a i + cd c i.1 i.2 11 * Vr fun φ => um c u φ i.1 i.2) ≤ ∫ (x : Space), m x * gs u x / 2 + Q x * u x ^ 2
  rw [sum_add_distrib,Cs,sum_product (f:=fun p => cd c p.1 p.2 11*Vr fun φ => um c u φ p.1 p.2)] at t
  --> t : (∑ x ∈ range n1 ×ˢ range n2, a x + ∑ x ∈ range n1, ∑ y ∈ range n2, cd c (x, y).1 (x, y).2 11 * Vr fun φ => um c u φ (x, y).1 (x, y).2) ≤ …
  rw [sum_congr rfl fun k hk => by rw [e k hk]]; unfold Cs at A; /-> A : … ≤ ∑ i ∈ range n1 ×ˢ range n2, a i + …  ⊢ 0 ≤ … + ∑ k ∈ range nR, (∑ i ∈ range n1, ∑ j ∈ range n2, chi c k i j * ∫ (φ : ↑UI), um c u φ i j) ^ 2 -/ linarith
end
noncomputable section
open MeasureTheory Real Function Finset Numerics
section
variable {f g : Space → ℝ}
lemma Bd.k (c : ℝ) : Bd fun _ : Space => c := ⟨measurable_const,_,fun _ => le_rfl⟩
lemma Bd.add (a : Bd f) (b : Bd g) : Bd fun x => f x+g x := by obtain ⟨m,A,a⟩ := a; obtain ⟨n,B,b⟩ := b; /-> m : Measurable f;  A : ℝ;  a : ∀ (x : Space), |f x| ≤ A;  n : Measurable g;  B : ℝ;  b : ∀ (x : Space), |g x| ≤ B -/ exact ⟨m.add n,A+B,fun x => (abs_add_le _ _).trans (add_le_add (a x) (b x))⟩
lemma Bd.tm (a : Bd f) (b : Bd g) : Bd fun x => f x*g x := by obtain ⟨m,A,a⟩ := a; obtain ⟨n,B,b⟩ := b; exact ⟨m.mul n,A*B,fun x => norm_mul_le_of_le (a₁:=f x) (a₂:=g x) (a x) (b x)⟩
lemma Bd.sub (a : Bd f) (b : Bd g) : Bd fun x => f x-g x := by simpa [sub_eq_add_neg] using a.add ((Bd.k (-1)).tm b)
lemma Bd.sum {f : ℕ → Space → ℝ} (n) (h : ∀ j < n, Bd (f j)) : Bd fun x => ∑ j∈range n, f j x := by
  induction n with
  --> h : ∀ j < 0, Bd (f j)  ⊢ Bd fun x => ∑ j ∈ range 0, f j x
  | zero => simpa using Bd.k 0
  --> ih : (∀ j < n, Bd (f j)) → Bd fun x => ∑ j ∈ range n, f j x;  h : ∀ j < n + 1, Bd (f j)
  --> ⊢ Bd fun x => ∑ j ∈ range (n + 1), f j x
  | succ n ih => simpa only [sum_range_succ] using (ih fun j _ => h j (by omega)).add (h n (by omega))
end
structure Lap (f L : Space → ℝ) : Prop where
  s : ContDiff ℝ (⊤ : ℕ∞) f
  b : ∀ k, Bd (pd f k)
  l : ∀ x, L x = -(∑ k, pd (pd f k) k x)/4
lemma pd_cd {f} (h : ContDiff ℝ (⊤ : ℕ∞) f) (k) : ContDiff ℝ (⊤ : ℕ∞) (pd f k) := (h.fderiv_right (by simp)).clm_apply contDiff_const
lemma Lap.c {f L} (h : Lap f L) : Continuous L := by rw [funext h.l]; have c (k) := (pd_cd (pd_cd h.s k) k).continuous; /-> c : ∀ (k : Fin 3), Continuous (pd (pd f k) k)  ⊢ Continuous fun x => (-∑ k, pd (pd f k) k x) / 4 -/ fun_prop
lemma pd_lin {f g} (a : ContDiff ℝ (⊤ : ℕ∞) f) (b : ContDiff ℝ (⊤ : ℕ∞) g) (c : ℝ) (k) : pd (fun x => f x+c*g x) k=fun x => pd f k x+c*pd g k x := by
  ext x; rw [pd,((a.differentiable (by simp) x).hasFDerivAt.fun_add ((b.differentiable (by simp) x).hasFDerivAt.const_mul c)).fderiv]; /-> x : Space  ⊢ (fderiv ℝ f x + c • fderiv ℝ g x) (EuclideanSpace.single k 1) = pd f k x + c * pd g k x -/ rfl
lemma Lap.add {f g L M} (a : Lap f L) (b : Lap g M) (c : ℝ) : Lap (fun x => f x+c*g x) fun x => L x+c*M x :=
  ⟨a.s.add (contDiff_const.mul b.s),fun k => by rw [pd_lin a.s b.s]; exact (a.b k).add ((Bd.k c).tm (b.b k)),fun x => by simp only [pd_lin a.s b.s,pd_lin (pd_cd a.s _) (pd_cd b.s _),a.l,b.l,Fin.sum_univ_three]; /-> ⊢ -(pd (pd f 0) 0 x + pd (pd f 1) 1 x + pd (pd f 2) 2 x) / 4 + c * (-(pd (pd g 0) 0 x + pd (pd g 1) 1 x + pd (pd g 2) 2 x) / 4) = -(pd (pd f 0) 0 x + c * pd (pd g 0) 0 x + (pd (pd f 1) 1 x + c * pd (pd g 1) 1 x) + (pd (pd f 2) 2 x + c * pd (pd g 2) 2 x)) / 4 -/ ring⟩
lemma Lap.k (c : ℝ) : Lap (fun _ => c) fun _ => 0 := by
  have e (c k) : pd (fun _ => c) k=fun _ => 0 := by ext; /-> x✝ : Space  ⊢ pd (fun x => c) k x✝ = 0 -/ simp [pd]
  --> e : ∀ (c : ℝ) (k : Fin 3), pd (fun x => c) k = fun x => 0
  exact ⟨contDiff_const,by simp [e,Bd.k],by simp [e]⟩
lemma Lap.sum {f L : ℕ → Space → ℝ} (c : ℕ → ℝ) (n) (h : ∀ j < n, Lap (f j) (L j)) : Lap (fun x => ∑ j∈range n, c j*f j x) fun x => ∑ j∈range n, c j*L j x := by
  induction n with
  --> h : ∀ j < 0, Lap (f j) (L j)
  --> ⊢ Lap (fun x => ∑ j ∈ range 0, c j * f j x) fun x => ∑ j ∈ range 0, c j * L j x
  | zero => simpa using Lap.k 0
  --> ih : (∀ j < n, Lap (f j) (L j)) → Lap (fun x => ∑ j ∈ range n, c j * f j x) fun x => ∑ j ∈ range n, c j * L j x
  --> h : ∀ j < n + 1, Lap (f j) (L j)
  --> ⊢ Lap (fun x => ∑ j ∈ range (n + 1), c j * f j x) fun x => ∑ j ∈ range (n + 1), c j * L j x
  | succ n ih => simpa only [sum_range_succ] using (ih fun j _ => h j (by omega)).add (h n (by omega)) (c n)
lemma pw_pos (n) {x} (h : 0 < x) : 0 < pw n x := by unfold pw; /-> ⊢ 0 < √x / x ^ n -/ positivity
lemma pw_r (n) {x} (h : 0 < x) : pw n x=x^(1/2-n : ℝ) := by rw [pw,rpow_sub h,rpow_natCast,sqrt_eq_rpow]
lemma pw_d (n) {x} (h : 0 < x) : HasDerivAt (pw n) ((1/2-n)*pw (n+1) x) x :=
  ((hasDerivAt_rpow_const (.inl h.ne')).congr_of_eventuallyEq ((eventually_gt_nhds h).mono fun _ => pw_r n)).congr_deriv (by rw [pw_r _ h]; push_cast; /-> ⊢ (1 / 2 - ↑n) * x ^ (1 / 2 - ↑n - 1) = (1 / 2 - ↑n) * x ^ (1 / 2 - (↑n + 1)) -/ rw [sub_sub])
lemma pw_m (n) {x y} (h : 0 < x) (k : x ≤ y) : pw (n+1) y ≤ pw (n+1) x := by
  rw [pw_r _ h,pw_r _ (h.trans_le k)]; /-> ⊢ y ^ (1 / 2 - ↑(n + 1)) ≤ x ^ (1 / 2 - ↑(n + 1)) -/ exact rpow_le_rpow_of_nonpos h k (by push_cast; /-> ⊢ 1 / 2 - (↑n + 1) ≤ 0 -/ linarith [n.cast_nonneg (α:=ℝ)])
lemma pw1 (x) : pw 1 x=1/√x := by rw [pw,pow_one,sqrt_div_self']
lemma pw0 (x) : pw 0 x=√x := by simp [pw]
def PW (n B) (x : Space) := pw n (‖x‖^2+B)
lemma PW_bd {B} (h : 0 < B) : Bd (PW 1 B) := ⟨by unfold PW pw; fun_prop,pw 1 B,fun x => by rw [PW,abs_of_pos (pw_pos _ (by positivity))]; /-> ⊢ pw 1 (‖x‖ ^ 2 + B) ≤ pw 1 B -/ exact pw_m 0 h (by simp)⟩
lemma PW_lap {B} (h : 0 < B) (n : ℕ) (hn : n ≤ 1) : Lap (PW n B) fun x => (1-n)*(-1/2)*PW 1 B x+(n-1/4)*B*PW (n+2) B x := by
  have p (x : Space) : 0 < ‖x‖^2+B := by positivity
  have D (n x) : HasFDerivAt (PW n B) _ x := (pw_d n (p x)).comp_hasFDerivAt x ((hasFDerivAt_id x).norm_sq.add_const B)
  --> D : ∀ (n : ℕ) (x : Space), HasFDerivAt (PW n B) (((1 / 2 - ↑n) * pw (n + 1) (‖x‖ ^ 2 + B)) • 2 • (innerSL ℝ) (id x) ∘SL ContinuousLinearMap.id ℝ Space) x
  have d (n k) : pd (PW n B) k=fun x => (1-2*n)*(x k*PW (n+1) B x) := by ext x; rw [pd,(D n x).fderiv]; simp [PW,EuclideanSpace.inner_single_right]; /-> x : Space  ⊢ (2⁻¹ - ↑n) * pw (n + 1) (‖x‖ ^ 2 + B) * (2 * x.ofLp k) = (1 - 2 * ↑n) * (x.ofLp k * pw (n + 1) (‖x‖ ^ 2 + B)) -/ ring
  refine ⟨?_,fun k => ?_,fun x => ?_⟩
  --> ⊢ ContDiff ℝ (↑⊤) (PW n B)
  · have s : ContDiff ℝ (⊤ : ℕ∞) fun x : Space => ‖x‖^2+B := (contDiff_norm_sq ℝ).add contDiff_const
    exact (s.sqrt fun x => (p x).ne').div (s.pow n) fun x => by positivity
  --> k : Fin 3  ⊢ Bd (pd (PW n B) k)
  · rw [d]; refine (Bd.k _).tm ?_
    --> ⊢ Bd fun x => x.ofLp k * PW (n + 1) B x
    have b : Bd fun x : Space => x k*PW 1 B x := ⟨by unfold PW pw; fun_prop,1,fun x => by
      --> x : Space  ⊢ |x.ofLp k * PW 1 B x| ≤ 1
      rw [PW,pw1,mul_one_div,abs_div,abs_of_nonneg (sqrt_nonneg _),div_le_one (by positivity)]; /-> ⊢ |x.ofLp k| ≤ √(‖x‖ ^ 2 + B) -/ exact (PiLp.norm_apply_le x k).trans (le_sqrt_of_sq_le (by linarith))⟩
    interval_cases n; /-> hn : 0 ≤ 1  ⊢ Bd fun x => x.ofLp k * PW (0 + 1) B x -/ exact b
    --> hn : 1 ≤ 1  ⊢ Bd fun x => x.ofLp k * PW (1 + 1) B x
    convert b.tm ((PW_bd h).tm (PW_bd h)) using 2 with x
    --> x : Space  ⊢ x.ofLp k * PW (1 + 1) B x = x.ofLp k * PW 1 B x * (PW 1 B x * PW 1 B x)
    simp only [PW,pw]; field_simp; rw [sq_sqrt (p x).le]; /-> ⊢ x.ofLp k * (‖x‖ ^ 2 + B) ^ 3 = x.ofLp k * (‖x‖ ^ 2 + B) * (‖x‖ ^ 2 + B) ^ (1 + 1) -/ ring
  --> x : Space
  --> ⊢ (1 - ↑n) * (-1 / 2) * PW 1 B x + (↑n - 1 / 4) * B * PW (n + 2) B x = (-∑ k, pd (pd (PW n B) k) k x) / 4
  · have e (k) : pd (pd (PW n B) k) k x=(1-2*n)*(PW (n+1) B x-(1+2*n)*x k^2*PW (n+2) B x) := by
      have a : HasFDerivAt (fun x : Space => x k) _ x := (EuclideanSpace.proj (𝕜:=ℝ) k).hasFDerivAt
      --> a : HasFDerivAt (fun x => x.ofLp k) (EuclideanSpace.proj k) x
      rw [d,pd,((a.fun_mul (D (n+1) x)).const_mul _).fderiv]; simp [PW,EuclideanSpace.inner_single_right]; /-> ⊢ (1 - 2 * ↑n) * (x.ofLp k * ((2⁻¹ - (↑n + 1)) * pw (n + 1 + 1) (‖x‖ ^ 2 + B) * (2 * x.ofLp k))) + (1 - 2 * ↑n) * pw (n + 1) (‖x‖ ^ 2 + B) = (1 - 2 * ↑n) * (pw (n + 1) (‖x‖ ^ 2 + B) - (1 + 2 * ↑n) * x.ofLp k ^ 2 * pw (n + 2) (‖x‖ ^ 2 + B)) -/ ring
    have q := p x
    --> q : 0 < ‖x‖ ^ 2 + B
    simp only [e,Fin.sum_univ_three,PW,pw,nsq] at q ⊢; /-> q : 0 < x.ofLp 0 ^ 2 + x.ofLp 1 ^ 2 + x.ofLp 2 ^ 2 + B  ⊢ (long) -/ interval_cases n <;> norm_num <;> field_simp <;> ring
variable {n : ℕ}
lemma Test.hz {T : Cf n → ℝ} (h : Test T) (i k) : HI (DD T i k) 0 := by
  refine ⟨(h.fd _).c.integrable_of_hasCompactSupport (h.fd _).k,?_⟩
  --> ⊢ ∫ (x : Cf n), DD T i k x = 0
  simpa [DD] using integral_mul_fderiv_eq_neg_fderiv_mul_of_integrable (μ:=volume) (f:=fun _ => (1:ℝ)) (g:=T) (v:=Pi.single i (EuclideanSpace.single k 1)) (by simp) ((Adm.const 1).i1 (h.fd _)) ((Adm.const 1).i1 h) (by simp) (fun x _ => h.d x)
lemma fd_ev {f : Space → ℝ} (s : ContDiff ℝ (⊤ : ℕ∞) f) (i : Fin n) (x : Cf n) : HasFDerivAt (fun x : Cf n => f (x i)) ((fderiv ℝ f (x i)).comp (.proj i)) x := ((s.differentiable (by simp) (x i)).hasFDerivAt.comp x (hasFDerivAt_apply (𝕜:=ℝ) i x) :)
lemma stat {σ : Fin n → Bool} {E f L} (lo : Low σ E) (h : Lap f L) (bf : Bd f) {δ : ℝ} (d0 : 0 < δ) : ∃ ε > 0, ∀ ψ, Test ψ → Anti σ ψ → ∫ x, ψ x^2=1 → ∫ x, ed E ψ x ≤ ε → ∃ a ≤ δ, HI (fun x => ∑ i, (f (x i)*ed E ψ x+L (x i)*ψ x^2)) a := by
  obtain ⟨B,hB⟩ := bf.b
  --> B : ℝ;  hB : ∀ (x : Space), |f x| ≤ B
  choose C hC using fun k => (h.b k).b
  --> C : Fin 3 → ℝ;  hC : ∀ (k : Fin 3) (x : Space), |pd f k x| ≤ C k
  have e1 : ∀ᶠ t in nhds (0:ℝ), t*(∑ i : Fin n, B) < 1/2 := ContinuousAt.eventually_lt (by fun_prop) (by fun_prop) (by simp)
  have e2 : ∀ᶠ t in nhds (0:ℝ), t*(∑ i : Fin n, ∑ k, C k^2) < δ := ContinuousAt.eventually_lt (by fun_prop) (by fun_prop) (by simpa)
  obtain ⟨t,t0,t1,t2⟩ := (e1.and e2).exists_gt
  --> t : ℝ;  t0 : 0 < t;  t1 : t * ∑ i, B < 1 / 2;  t2 : t * ∑ i, ∑ k, C k ^ 2 < δ
  refine ⟨t*δ/2,by positivity,fun ψ T A N e => ?_⟩
  --> ψ : Cf n → ℝ;  T : Test ψ;  A : Anti σ ψ;  N : ∫ (x : Cf n), ψ x ^ 2 = 1
  --> e : ∫ (x : Cf n), ed E ψ x ≤ t * δ / 2
  have I := HI.of (f:=fun x => ∑ i, (f (x i)*ed E ψ x+L (x i)*ψ x^2)) (integrable_finset_sum _ fun i _ => ((bf.ev i).int (T.ed E)).add (((Adm.c h.c).ev i).i2 T))
  --> I : HI (fun x => ∑ i, (f (x i) * ed E ψ x + L (x i) * ψ x ^ 2)) (∫ (x : Cf n), ∑ i, (f (x i) * ed E ψ x + L (x i) * ψ x ^ 2))
  refine ⟨_,?_,I⟩
  --> ⊢ ∫ (x : Cf n), ∑ i, (f (x i) * ed E ψ x + L (x i) * ψ x ^ 2) ≤ δ
  have p (x : Cf n) : 1/2 < 1-t*∑ i, f (x i) := by linarith [mul_le_mul_of_nonneg_left (sum_le_sum (s:=univ) fun i _ => le_of_abs_le (hB (x i))) t0.le]
  have p0 (x) := one_half_pos.trans (p x)
  --> p0 : ∀ (x : Cf n), 0 < 1 - t * ∑ i, f (x i)
  let w (x : Cf n) := √(1-t*∑ i, f (x i))
  have W : Test fun x => w x*ψ x := ⟨(ContDiff.sqrt (by have := h.s; fun_prop) fun x => (p0 x).ne').mul T.s,T.k.mul_left⟩
  have P := lo _ W fun i j e s x => by simp only [w,A i j e s,comp_apply]; /-> i j : Fin n;  e : i ≠ j;  s : σ i = σ j;  x : Fin n → Space  ⊢ √(1 - t * ∑ x_1, f (x ((Equiv.swap i j) x_1))) * -ψ x = -(√(1 - t * ∑ i, f (x i)) * ψ x) -/ rw [Equiv.sum_comp (Equiv.swap i j) fun i => f (x i),mul_neg]
  --> P : 0 ≤ ∫ (x : Cf n), ed E (fun x => w x * ψ x) x
  have Z (i k) : HI (fun x => pd (pd f k) k (x i)*ψ x^2+2*pd f k (x i)*ψ x*DD ψ i k x) 0 :=
    (Test.hz (T:=fun x => pd f k (x i)*ψ x*ψ x) ⟨(((pd_cd h.s k).comp (by fun_prop)).mul T.s).mul T.s,T.k.mul_left⟩ i k).cg (fun x => by
      --> i : Fin n;  k : Fin 3;  x : Cf n
      --> ⊢ pd (pd f k) k (x i) * ψ x ^ 2 + 2 * pd f k (x i) * ψ x * DD ψ i k x = DD (fun x => pd f k (x i) * ψ x * ψ x) i k x
      unfold DD; rw [(((fd_ev (pd_cd h.s k) i x).fun_mul (T.d x).hasFDerivAt).fun_mul (T.d x).hasFDerivAt).fderiv,pd]; simp; ring) rfl
  have Q := (HI.of (W.ed E)).le ((((HI.of (T.ed E)).sub (I.mul t)).sub ((HI.sum univ fun i _ => HI.sum univ fun k _ => Z i k).mul (t/4))).add ((HI.of T.i2).mul (t^2/2*∑ i : Fin n, ∑ k, C k^2))) fun x => by
    --> x : Cf n
    --> ⊢ ed E (fun x => w x * ψ x) x ≤ ed E ψ x - t * … - t / 4 * ∑ i, ∑ i_1, (pd (pd f i_1) i_1 (x i) * ψ x ^ 2 + 2 * pd f i_1 (x i) * ψ x * DD ψ i i_1 x) + (t ^ 2 / 2 * ∑ i, ∑ k, C k ^ 2) * ψ x ^ 2
    have w2 : w x^2=_ := sq_sqrt (p0 x).le
    --> w2 : w x ^ 2 = 1 - t * ∑ i, f (x i)
    have w0 : 0 < w x := sqrt_pos.2 (p0 x)
    have d (i k) : DD (fun x => w x*ψ x) i k x^2 ≤ w x^2*DD ψ i k x^2-t/2*(2*pd f k (x i)*ψ x*DD ψ i k x)+(t*ψ x)^2*C k^2 := by
      have a : HasFDerivAt w _ x := (((HasFDerivAt.fun_sum (u:=univ) fun i _ => fd_ev h.s i x).const_mul t).const_sub 1).sqrt (p0 x).ne'
      --> a : HasFDerivAt w ((1 / (2 * √(1 - t * ∑ i, f (x i)))) • -(t • ∑ i, fderiv ℝ f (x i) ∘SL ContinuousLinearMap.proj i)) x
      have s : ∑ j, fderiv ℝ f (x j) ((Pi.single i (EuclideanSpace.single k 1) : Cf n) j)=pd f k (x i) := by rw [Fintype.sum_eq_single i (by simp +contextual)]; /-> ⊢ (fderiv ℝ f (x i)) (Pi.single i (EuclideanSpace.single k 1) i) = pd f k (x i) -/ simp [pd]
      have b : DD (fun x => w x*ψ x) i k x=w x*DD ψ i k x-t*ψ x*(pd f k (x i)/(2*w x)) := by unfold DD; rw [(a.fun_mul (T.d x).hasFDerivAt).fderiv]; simp [s,w]; /-> ⊢ √(1 - t * ∑ i, f (x i)) * (fderiv ℝ ψ x) (Pi.single i (EuclideanSpace.single k 1)) + -(ψ x * ((√(1 - t * ∑ i, f (x i)))⁻¹ * 2⁻¹ * (t * pd f k (x i)))) = √(1 - t * ∑ i, f (x i)) * (fderiv ℝ ψ x) (Pi.single i (EuclideanSpace.single k 1)) - t * ψ x * (pd f k (x i) / (2 * √(1 - t * ∑ i, f (x i)))) -/ ring
      have c : (pd f k (x i)/(2*w x))^2 ≤ C k^2 := by rw [div_pow]; /-> ⊢ pd f k (x i) ^ 2 / (2 * w x) ^ 2 ≤ C k ^ 2 -/ exact (div_le_self (sq_nonneg _) (by linarith [p x])).trans (sq_le_sq.2 ((hC k _).trans (le_abs_self _)))
      rw [b]; /-> ⊢ (w x * DD ψ i k x - t * ψ x * (pd f k (x i) / (2 * w x))) ^ 2 ≤ … -/ linear_combination (t*ψ x)^2*c-t*ψ x*DD ψ i k x*div_mul_cancel₀ (pd f k (x i)) (show 2*w x≠0 by positivity)
    have s := sum_le_sum (s:=univ) fun i _ => sum_le_sum (s:=univ) fun k _ => d i k
    --> s : ∑ i, ∑ i_1, DD (fun x => w x * ψ x) i i_1 x ^ 2 ≤ ∑ i, ∑ i_1, (w x ^ 2 * DD ψ i i_1 x ^ 2 - t / 2 * (2 * pd f i_1 (x i) * ψ x * DD ψ i i_1 x) + (t * ψ x) ^ 2 * C i_1 ^ 2)
    simp only [sum_add_distrib,sum_sub_distrib,←sum_mul,←mul_sum,w2] at s ⊢
    --> s : … ≤ (1 - t * ∑ i, f (x i)) * ∑ i, ∑ i_1, DD ψ i i_1 x ^ 2 - t / 2 * ∑ i, ∑ i_1, 2 * pd f i_1 (x i) * ψ x * DD ψ i i_1 x + (∑ i, (t * ψ x) ^ 2) * ∑ i, C i ^ 2
    --> ⊢ ed E (fun x => w x * ψ x) x ≤ ed E ψ x - t * ((∑ i, f (x i)) * ed E ψ x + (∑ i, L (x i)) * ψ x ^ 2) - t / 4 * ((∑ i, ∑ i_1, pd (pd f i_1) i_1 (x i)) * ψ x ^ 2 + ∑ x_1, ∑ x_2, 2 * pd f x_2 (x x_1) * ψ x * DD ψ x_1 x_2 x) + …
    simp only [ed,Gs,mul_pow,w2,h.l,←sum_div,sum_neg_distrib,sum_const,nsmul_eq_mul] at s ⊢; /-> s : … ≤ … + ↑(#univ) * (t ^ 2 * ψ x ^ 2) * ∑ i, C i ^ 2  ⊢ (∑ i, ∑ k, DD (fun x => w x * ψ x) i k x ^ 2) / 2 + (VV x - E) * ((1 - t * ∑ i, f (x i)) * ψ x ^ 2) ≤ (∑ i, ∑ k, DD ψ i k x ^ 2) / 2 + (VV x - E) * ψ x ^ 2 - t * ((∑ i, f (x i)) * ((∑ i, ∑ k, DD ψ i k x ^ 2) / 2 + (VV x - E) * ψ x ^ 2) + (-∑ x_1, ∑ k, pd (pd f k) k (x x_1)) / 4 * ψ x ^ 2) - … + t ^ 2 / 2 * (↑(#univ) * ∑ k, C k ^ 2) * ψ x ^ 2 -/ linarith
  --> Q : ∫ (x : Cf n), ed E (fun x => w x * ψ x) x ≤ ((∫ (x : Cf n), ed E ψ x) - t * ∫ (x : Cf n), ∑ i, (f (x i) * ed E ψ x + L (x i) * ψ x ^ 2)) - t / 4 * ∑ i, ∑ i, 0 + (t ^ 2 / 2 * ∑ i, ∑ k, C k ^ 2) * ∫ (x : Cf n), ψ x ^ 2
  simp only [N,sum_const_zero] at Q
  --> Q : … ≤ … - t / 4 * 0 + (t ^ 2 / 2 * ∑ i, ∑ k, C k ^ 2) * 1
  exact le_of_mul_le_mul_left (by linarith [mul_lt_mul_of_pos_left t2 t0]) t0
def FF (a : ℝ) (x) := f0+1*PW 1 (a^2) x+(-1)*PW 1 0.0004 x+19*(PW 0 0.0004 x+(-1)*PW 0 (a^2) x)+1*∑ j∈range nf, fc j*PW 1 (fB j) x
def LL (a : ℝ) (x) := -0.0003*PW 3 0.0004 x-9.5*PW 1 0.0004 x-0.0019*PW 2 0.0004 x+9.5*PW 1 (a^2) x+4.75*a^2*PW 2 (a^2) x+0.75*∑ j∈range nf, fc j*fB j*PW 3 (fB j) x
lemma FF_lap (hB : ∀ j < nf, 0 < fB j) {a} (h : 0 < a) : Lap (FF a) fun x => LL a x+π*spike a ‖x‖ := by
  have a2 := pow_pos h 2; have b : (0:ℝ) < 0.0004 := by norm_num
  --> a2 : 0 < a ^ 2
  have k := ((((Lap.k f0).add (PW_lap a2 1 le_rfl) 1).add (PW_lap b 1 le_rfl) (-1)).add ((PW_lap b 0 zero_le_one).add (PW_lap a2 0 zero_le_one) (-1)) 19).add (Lap.sum fc nf fun j hj => PW_lap (hB j hj) 1 le_rfl) 1
  refine ⟨k.s,k.b,fun x => Eq.trans ?_ (k.l x)⟩
  --> x : Space  ⊢ (long)
  have s : π*spike a ‖x‖=3/4*a^2*PW 3 (a^2) x := by
    unfold spike PW pw; have p : 0 < ‖x‖^2+a^2 := by positivity
    --> ⊢ π * (3 * a ^ 2 / (4 * π * √(‖x‖ ^ 2 + a ^ 2) ^ 5)) = 3 / 4 * a ^ 2 * (√(‖x‖ ^ 2 + a ^ 2) / (‖x‖ ^ 2 + a ^ 2) ^ 3)
    generalize ‖x‖^2+a^2=y at p; field_simp; /-> y : ℝ;  p : 0 < y  ⊢ y ^ 3 = √y ^ 6 -/ rw [show √y^6=(√y^2)^3 by ring,sq_sqrt p.le]
  have e (j) : fc j*(3/4*fB j*PW 3 (fB j) x)=3/4*(fc j*fB j*PW 3 (fB j) x) := by ring
  rw [s,LL]; norm_num [e,←mul_sum]; ring
lemma sqrt_diff {x y : ℝ} (a : 0 ≤ x) (b : 0 < y) : √y-√x=(y-x)/(√x+√y) := by rw [eq_div_iff (by positivity)]; /-> ⊢ (√y - √x) * (√x + √y) = y - x -/ linarith [sq_sqrt a,sq_sqrt b.le]
lemma FF_bd (hB : ∀ j < nf, 0 < fB j) {a} (h : 0 < a) : Bd (FF a) := by
  refine ((((Bd.k _).add ((Bd.k _).tm (PW_bd (by positivity)))).add ((Bd.k _).tm (PW_bd (by norm_num)))).add ((Bd.k _).tm ⟨by unfold PW pw; fun_prop,|0.0004-a^2|/(0+√(0+0.0004)),fun x => ?_⟩)).add ((Bd.k _).tm (Bd.sum _ fun j k => (Bd.k _).tm (PW_bd (hB j k))))
  --> x : Space  ⊢ |PW 0 4e-4 x + -1 * PW 0 (a ^ 2) x| ≤ |4e-4 - a ^ 2| / (0 + √(0 + 4e-4))
  simp only [PW,pw0,neg_one_mul,←sub_eq_add_neg]; rw [sqrt_diff (by positivity) (by positivity),add_sub_add_left_eq_sub,abs_div,abs_of_nonneg (a:=√_+_) (by positivity)]; /-> ⊢ |4e-4 - a ^ 2| / (√(‖x‖ ^ 2 + a ^ 2) + √(‖x‖ ^ 2 + 4e-4)) ≤ |4e-4 - a ^ 2| / (0 + √(0 + 4e-4)) -/ gcongr <;> positivity
def Sh (k : ℕ) (r : ℝ) := k ≤ nr ∧ 0 ≤ rk k ∧ rk k ≤ r ∧ (k < nr → r ≤ rk (k+1))
lemma encl (hB : ∀ j < nf, 0 < fB j) {k} {x : Space} (S : Sh k ‖x‖) (n e) : slo (n+1) e k ≤ ∑ j∈range nf, fc j*fB j^e*PW (n+1) (fB j) x ∧ ∑ j∈range nf, fc j*fB j^e*PW (n+1) (fB j) x ≤ shi (n+1) e k := by
  have l := pow_le_pow_left₀ S.2.1 S.2.2.1 2
  --> l : rk k ^ 2 ≤ ‖x‖ ^ 2
  suffices H : ∃ z, min 0 (slp (n+1) e k) ≤ z ∧ z ≤ max 0 (slp (n+1) e k) ∧ |∑ j∈range nf, fc j*fB j^e*PW (n+1) (fB j) x-mid (n+1) e k-z| ≤ err (n+1) e k by
    --> H : ∃ z, min 0 (slp (n + 1) e k) ≤ z ∧ z ≤ max 0 (slp (n + 1) e k) ∧ |∑ j ∈ range nf, fc j * fB j ^ e * PW (n + 1) (fB j) x - mid (n + 1) e k - z| ≤ err (n + 1) e k
    obtain ⟨z,a,b,c⟩ := H; rw [abs_le] at c; unfold slo shi; /-> z : ℝ;  a : min 0 (slp (n + 1) e k) ≤ z;  b : z ≤ max 0 (slp (n + 1) e k);  c : -err (n + 1) e k ≤ ∑ j ∈ range nf, fc j * fB j ^ e * PW (n + 1) (fB j) x - mid (n + 1) e k - z ∧ ∑ j ∈ range nf, fc j * fB j ^ e * PW (n + 1) (fB j) x - mid (n + 1) e k - z ≤ err (n + 1) e k  ⊢ mid (n + 1) e k + min 0 (slp (n + 1) e k) - err (n + 1) e k ≤ … ∧ … ≤ mid (n + 1) e k + max 0 (slp (n + 1) e k) + err (n + 1) e k -/ constructor <;> linarith [c.1,c.2]
  by_cases h : k < nr <;> simp only [mid,slp,err,h,if_true,if_false]
  --> h : k < nr  ⊢ (long)
  · have u := pow_le_pow_left₀ (norm_nonneg x) (S.2.2.2 h) 2
    --> u : ‖x‖ ^ 2 ≤ rk (k + 1) ^ 2  ⊢ (long)
    have m (d : ℝ) : min 0 (d*(rk (k+1)^2-rk k^2)) ≤ d*(‖x‖^2-rk k^2) ∧ d*(‖x‖^2-rk k^2) ≤ max 0 (d*(rk (k+1)^2-rk k^2)) := by
      rcases le_total 0 d with p|p
      --> p : 0 ≤ d
      exacts [⟨min_le_of_left_le (by nlinarith),le_max_of_le_right (by nlinarith)⟩,⟨min_le_of_right_le (by nlinarith),le_max_of_le_left (by nlinarith)⟩]
    refine ⟨_,(m _).1,(m _).2,?_⟩
    --> ⊢ |… - ∑ j ∈ range nf, fc j * fB j ^ e * pw (n + 1) (rk k ^ 2 + fB j) - (∑ j ∈ range nf, fc j * fB j ^ e * ((1 / 2 - ↑(n + 1)) * pw (n + 1 + 1) (rk k ^ 2 + fB j))) * (‖x‖ ^ 2 - rk k ^ 2)| ≤ ∑ x ∈ range nf, |fc x * fB x ^ e| * (|1 / 2 - ↑(n + 1)| * (pw (n + 1 + 1) (rk k ^ 2 + fB x) - pw (n + 1 + 1) (rk (k + 1) ^ 2 + fB x)) * (rk (k + 1) ^ 2 - rk k ^ 2))
    rw [sum_mul,←sum_sub_distrib,←sum_sub_distrib]; refine (abs_sum_le_sum_abs _ _).trans (sum_le_sum fun j hj => ?_)
    --> j : ℕ;  hj : j ∈ range nf
    --> ⊢ |… - … - … * (‖x‖ ^ 2 - rk k ^ 2)| ≤ |fc j * fB j ^ e| * (|1 / 2 - ↑(n + 1)| * (pw (n + 1 + 1) (rk k ^ 2 + fB j) - pw (n + 1 + 1) (rk (k + 1) ^ 2 + fB j)) * (rk (k + 1) ^ 2 - rk k ^ 2))
    have b := hB j (mem_range.1 hj); have p : 0 < rk k^2+fB j := by positivity
    --> b : 0 < fB j
    generalize fc j*fB j^e=c; rw [mul_assoc c,←mul_sub,←mul_sub,abs_mul]; refine mul_le_mul_of_nonneg_left ?_ (abs_nonneg _)
    --> c : ℝ
    --> ⊢ |PW (n + 1) (fB j) x - pw (n + 1) (rk k ^ 2 + fB j) - (1 / 2 - ↑(n + 1)) * pw (n + 1 + 1) (rk k ^ 2 + fB j) * (‖x‖ ^ 2 - rk k ^ 2)| ≤ … * (rk (k + 1) ^ 2 - rk k ^ 2)
    have := norm_image_sub_le_of_norm_deriv_le_segment' (a:=rk k^2+fB j) (b:=rk (k+1)^2+fB j) (C:=|1/2-((n+1:ℕ):ℝ)| *(pw (n+1+1) (rk k^2+fB j)-pw (n+1+1) (rk (k+1)^2+fB j)))
      (fun y hy => ((pw_d (n+1) (p.trans_le hy.1)).fun_sub ((hasDerivAt_id' y).const_mul ((1/2-((n+1:ℕ):ℝ))*pw (n+1+1) (rk k^2+fB j)))).hasDerivWithinAt) (fun y hy => by
        --> y : ℝ;  hy : y ∈ Set.Ico (rk k ^ 2 + fB j) (rk (k + 1) ^ 2 + fB j)
        --> ⊢ ‖(1 / 2 - ↑(n + 1)) * pw (n + 1 + 1) y - … * 1‖ ≤ …
        rw [mul_one,←mul_sub,norm_eq_abs,abs_mul,abs_of_nonpos (sub_nonpos.2 (pw_m _ p hy.1))]; exact mul_le_mul_of_nonneg_left (by linarith [pw_m (n+1) (p.trans_le hy.1) hy.2.le]) (abs_nonneg _)) (‖x‖^2+fB j) ⟨by linarith,by linarith⟩
    --> this : ‖pw (n + 1) (‖x‖ ^ 2 + fB j) - (1 / 2 - ↑(n + 1)) * pw (n + 1 + 1) (rk k ^ 2 + fB j) * (‖x‖ ^ 2 + fB j) - (pw (n + 1) (rk k ^ 2 + fB j) - (1 / 2 - ↑(n + 1)) * pw (n + 1 + 1) (rk k ^ 2 + fB j) * (rk k ^ 2 + fB j))‖ ≤ |1 / 2 - ↑(n + 1)| * (pw (n + 1 + 1) (rk k ^ 2 + fB j) - pw (n + 1 + 1) (rk (k + 1) ^ 2 + fB j)) * (‖x‖ ^ 2 + fB j - (rk k ^ 2 + fB j))
    refine le_trans (le_of_eq ?_) (this.trans (mul_le_mul_of_nonneg_left (by linarith) (mul_nonneg (abs_nonneg _) (sub_nonneg.2 (pw_m _ p (by linarith))))))
    --> ⊢ … = ‖pw (n + 1) (‖x‖ ^ 2 + fB j) - (1 / 2 - ↑(n + 1)) * pw (n + 1 + 1) (rk k ^ 2 + fB j) * (‖x‖ ^ 2 + fB j) - (pw (n + 1) (rk k ^ 2 + fB j) - (1 / 2 - ↑(n + 1)) * pw (n + 1 + 1) (rk k ^ 2 + fB j) * (rk k ^ 2 + fB j))‖
    rw [norm_eq_abs,PW]; congr 1; /-> ⊢ pw (n + 1) (‖x‖ ^ 2 + fB j) - pw (n + 1) (rk k ^ 2 + fB j) - … = … -/ ring
  --> h : ¬k < nr
  --> ⊢ ∃ z, min 0 0 ≤ z ∧ z ≤ max 0 0 ∧ |… - 0 - z| ≤ ∑ x ∈ range nf, |fc x * fB x ^ e| * pw (n + 1) (rk k ^ 2 + fB x)
  · refine ⟨0,by simp,by simp,?_⟩; simp only [sub_zero]; refine (abs_sum_le_sum_abs _ _).trans (sum_le_sum fun j hj => ?_)
    --> j : ℕ;  hj : j ∈ range nf
    --> ⊢ |fc j * fB j ^ e * PW (n + 1) (fB j) x| ≤ |fc j * fB j ^ e| * pw (n + 1) (rk k ^ 2 + fB j)
    have b := hB j (mem_range.1 hj)
    --> b : 0 < fB j
    rw [abs_mul,PW,abs_of_pos (pw_pos _ (by positivity))]; /-> ⊢ |fc j * fB j ^ e| * pw (n + 1) (‖x‖ ^ 2 + fB j) ≤ |fc j * fB j ^ e| * pw (n + 1) (rk k ^ 2 + fB j) -/ exact mul_le_mul_of_nonneg_left (pw_m _ (by positivity) (by linarith)) (abs_nonneg _)
lemma FF_tab (hB : ∀ j < nf, 0 < fB j) {a} (h : 0 < a) (a1 : a < 0.0000001) {k} {x : Space} (S : Sh k ‖x‖) (kp : k≠0 → 0 < rk k) : flo 0 k ≤ FF a x ∧ (k≠0 → FF a x ≤ fhi 0 k) ∧ ylo 0 k+9.5*FF a x ≤ LL a x+(WW*al k+9*pp k-mu 0) := by
  obtain ⟨e1,e2⟩ := encl hB S 0 0; have e3 := (encl hB S 2 1).1
  --> e1 : slo (0 + 1) 0 k ≤ ∑ j ∈ range nf, fc j * fB j ^ 0 * PW (0 + 1) (fB j) x
  --> e2 : ∑ j ∈ range nf, fc j * fB j ^ 0 * PW (0 + 1) (fB j) x ≤ shi (0 + 1) 0 k
  --> e3 : slo (2 + 1) 1 k ≤ ∑ j ∈ range nf, fc j * fB j ^ 1 * PW (2 + 1) (fB j) x
  simp only [pow_zero,pow_one,mul_one,Nat.reduceAdd] at e1 e2 e3
  --> e1 : slo 1 0 k ≤ ∑ x_1 ∈ range nf, fc x_1 * PW 1 (fB x_1) x
  --> e2 : ∑ x_1 ∈ range nf, fc x_1 * PW 1 (fB x_1) x ≤ shi 1 0 k
  --> e3 : slo 3 1 k ≤ ∑ x_1 ∈ range nf, fc x_1 * fB x_1 * PW 3 (fB x_1) x
  obtain ⟨_,r0,r1,r2⟩ := S
  --> left✝ : k ≤ nr;  r0 : 0 ≤ rk k;  r1 : rk k ≤ ‖x‖;  r2 : k < nr → ‖x‖ ≤ rk (k + 1)
  have a2 : a^2 ≤ 0.00000000000001 := by nlinarith
  obtain ⟨D,d⟩ : ∃ D, D=√(‖x‖^2+0.0004)-√(‖x‖^2+a^2) := ⟨_,rfl⟩
  have f : FF a x=D*(19+1/(√(‖x‖^2+a^2)*√(‖x‖^2+0.0004)))+∑ j∈range nf, fc j*PW 1 (fB j) x+f0 := by
    rw [FF]; generalize ∑ j∈range nf, fc j*PW 1 (fB j) x=s; simp only [PW,pw0,pw1,d]; field_simp; /-> s : ℝ  ⊢ (f0 * √(‖x‖ ^ 2 + a ^ 2) + 1) * √(‖x‖ ^ 2 + 4e-4) + -√(‖x‖ ^ 2 + a ^ 2) + √(‖x‖ ^ 2 + a ^ 2) * √(‖x‖ ^ 2 + 4e-4) * 19 * (√(‖x‖ ^ 2 + 4e-4) + -√(‖x‖ ^ 2 + a ^ 2)) + √(‖x‖ ^ 2 + a ^ 2) * √(‖x‖ ^ 2 + 4e-4) * s = (√(‖x‖ ^ 2 + 4e-4) - √(‖x‖ ^ 2 + a ^ 2)) * (√(‖x‖ ^ 2 + a ^ 2) * √(‖x‖ ^ 2 + 4e-4) * 19 + 1) + √(‖x‖ ^ 2 + a ^ 2) * √(‖x‖ ^ 2 + 4e-4) * s + f0 * √(‖x‖ ^ 2 + a ^ 2) * √(‖x‖ ^ 2 + 4e-4) -/ ring
  have d2 := d; rw [sqrt_diff (by positivity) (by positivity),add_sub_add_left_eq_sub] at d2
  --> d2 : D = (4e-4 - a ^ 2) / (√(‖x‖ ^ 2 + a ^ 2) + √(‖x‖ ^ 2 + 4e-4))
  have du : D ≤ 0.0004/(rk k+rb k) := by
    rw [d2,rb]; /-> ⊢ (4e-4 - a ^ 2) / (√(‖x‖ ^ 2 + a ^ 2) + √(‖x‖ ^ 2 + 4e-4)) ≤ 4e-4 / (rk k + √(rk k ^ 2 + 4e-4)) -/ exact div_le_div₀ (by norm_num) (by linarith [sq_nonneg a]) (by positivity) (add_le_add (r1.trans (le_sqrt_of_sq_le (by linarith [sq_nonneg a]))) (by gcongr))
  have an : 0 ≤ 0.0004-a^2 := by linarith
  refine ⟨?_,fun z => ?_,?_⟩
  --> ⊢ flo 0 k ≤ FF a x
  · rw [f,flo,if_pos rfl,d2]; refine add_le_add (add_le_add ?_ e1) le_rfl; split_ifs with l
    --> l : k < nr
    --> ⊢ (4e-4 - 1e-14) / (ra (k + 1) + rb (k + 1)) * (19 + 1 / (ra (k + 1) * rb (k + 1))) ≤ (4e-4 - a ^ 2) / (√(‖x‖ ^ 2 + a ^ 2) + √(‖x‖ ^ 2 + 4e-4)) * (19 + 1 / (√(‖x‖ ^ 2 + a ^ 2) * √(‖x‖ ^ 2 + 4e-4)))
    · have := r2 l; unfold ra rb; /-> this : ‖x‖ ≤ rk (k + 1)  ⊢ (4e-4 - 1e-14) / (√(rk (k + 1) ^ 2 + 1e-14) + √(rk (k + 1) ^ 2 + 4e-4)) * (19 + 1 / (√(rk (k + 1) ^ 2 + 1e-14) * √(rk (k + 1) ^ 2 + 4e-4))) ≤ … -/ gcongr
    --> l : ¬k < nr
    --> ⊢ 0 ≤ (4e-4 - a ^ 2) / (√(‖x‖ ^ 2 + a ^ 2) + √(‖x‖ ^ 2 + 4e-4)) * (19 + 1 / (√(‖x‖ ^ 2 + a ^ 2) * √(‖x‖ ^ 2 + 4e-4)))
    · positivity
  --> z : k ≠ 0  ⊢ FF a x ≤ fhi 0 k
  · have := kp z; rw [f,fhi,if_pos rfl,if_neg z]; refine add_le_add (add_le_add (mul_le_mul du ?_ (by positivity) (by unfold rb; positivity)) e2) le_rfl
    --> this : 0 < rk k  ⊢ 19 + 1 / (√(‖x‖ ^ 2 + a ^ 2) * √(‖x‖ ^ 2 + 4e-4)) ≤ 19 + 1 / (rk k * rb k)
    unfold rb; gcongr; /-> ⊢ rk k ≤ √(‖x‖ ^ 2 + a ^ 2) -/ exact r1.trans (le_sqrt_of_sq_le (by linarith [sq_nonneg a]))
  --> ⊢ ylo 0 k + 9.5 * FF a x ≤ LL a x + (WW * al k + 9 * pp k - mu 0)
  · have m (n) : PW (n+1) 0.0004 x ≤ pw (n+1) (rk k^2+0.0004) := pw_m n (by positivity) (by gcongr)
    have p : 0 ≤ a^2*PW 2 (a^2) x := by unfold PW pw; /-> ⊢ 0 ≤ a ^ 2 * (√(‖x‖ ^ 2 + a ^ 2) / (‖x‖ ^ 2 + a ^ 2) ^ 2) -/ positivity
    have d3 : D=PW 0 0.0004 x-PW 0 (a^2) x := by simp only [d,PW,pw0]
    rw [ylo,if_pos rfl,FF,LL]; linarith [m 1,m 2]
end
noncomputable section
open MeasureTheory Real Function Finset Numerics
lemma ite1 {P : Prop} {d : Decidable P} (h : @ite ℕ P d 1 0=1) : P := by by_contra c; simp [c] at h
lemma minm (q : ℝ) {a b x : ℝ} (l : a ≤ x) (u : x ≤ b) : min (q*a) (q*b) ≤ q*x := by
  rcases le_total 0 q with p|p; exacts [min_le_of_left_le (by nlinarith),min_le_of_right_le (by nlinarith)]
lemma mins (q : ℝ) {a b x : ℝ} (h : a ≤ x ∧ x ≤ b) : min (q*(a-0.5)) (q*(b-0.5)) ≤ q*(x-0.5) := minm q (by linarith [h.1]) (by linarith [h.2])
lemma dir_ok {pL pR u0 u1 ka c l0 l1 t0 t1 s0 s1 t s P} (h : dirok pL pR u0 u1 ka c l0 l1 t0 t1 s0 s1=1) (T : t0 ≤ t ∧ t ≤ t1) (S : s0 ≤ s ∧ s ≤ s1) (o : t∈Set.Ico (0:ℝ) 1) (l : l0*(1-t)+l1*t ≤ P) : DirOK pL pR u0 u1 ka c P t s := by
  obtain ⟨a,k0,k1,p0,p1,cc,e0,e1⟩ := ite1 h
  --> a : 0 < u0 + min (u1 * (s0 - 0.5)) (u1 * (s1 - 0.5));  k0 : 0 ≤ ka;  k1 : ka ≤ 1;  p0 : 0 ≤ l0
  --> p1 : 0 ≤ l1;  cc : c / 2 ≤ ka * (l0 + l1 + 2 * min l0 l1)
  --> e0 : 0 ≤ ((1 - ka) * (u0 + min (u1 * (s0 - 0.5)) (u1 * (s1 - 0.5))) * l0 - pL) * (1 - t0) + ((1 - ka) * (u0 + min (u1 * (s0 - 0.5)) (u1 * (s1 - 0.5))) * l1 - pR) * t0
  --> e1 : 0 ≤ ((1 - ka) * (u0 + min (u1 * (s0 - 0.5)) (u1 * (s1 - 0.5))) * l0 - pL) * (1 - t1) + ((1 - ka) * (u0 + min (u1 * (s0 - 0.5)) (u1 * (s1 - 0.5))) * l1 - pR) * t1
  have m : u0+_ ≤ u0+_ := add_le_add le_rfl (mins u1 S)
  --> m : u0 + min (u1 * (s0 - 0.5)) (u1 * (s1 - 0.5)) ≤ u0 + u1 * (s - 0.5)
  generalize u0+min (u1*(s0-0.5)) (u1*(s1-0.5))=τ at *
  --> τ : ℝ;  a : 0 < τ;  e0 : 0 ≤ ((1 - ka) * τ * l0 - pL) * (1 - t0) + ((1 - ka) * τ * l1 - pR) * t0
  --> e1 : 0 ≤ ((1 - ka) * τ * l0 - pL) * (1 - t1) + ((1 - ka) * τ * l1 - pR) * t1
  --> m : τ ≤ u0 + u1 * (s - 0.5)
  have o0 := o.1; have o1 := (sub_pos.2 o.2).le; have k2 := sub_nonneg.2 k1
  --> o0 : 0 ≤ t;  o1 : 0 ≤ 1 - t;  k2 : 0 ≤ 1 - ka
  refine ⟨a.trans_le m,k0,k1,?_,?_⟩
  --> ⊢ c * (t * (1 - t) / 2) ≤ ka * P
  · have : (l0+l1+2*min l0 l1)*(t*(1-t)) ≤ P := by linarith [mul_nonneg (le_min p0 p1) (sq_nonneg (1-2*t)),mul_le_mul_of_nonneg_right (min_le_left l0 l1) (sq_nonneg (1-t)),mul_le_mul_of_nonneg_right (min_le_right l0 l1) (sq_nonneg t)]
    linarith [mul_le_mul_of_nonneg_left this k0,mul_le_mul_of_nonneg_right cc (mul_nonneg o0 o1)]
  --> ⊢ pL * (1 - t) + pR * t ≤ (1 - ka) * (u0 + u1 * (s - 0.5)) * P
  · trans (1-ka)*τ*(l0*(1-t)+l1*t)
    --> ⊢ pL * (1 - t) + pR * t ≤ (1 - ka) * τ * (l0 * (1 - t) + l1 * t)
    · rcases min_le_iff.1 (minm ((1-ka)*τ*(l1-l0)-pR+pL) T.1 T.2) with q|q <;> linarith
    --> ⊢ (1 - ka) * τ * (l0 * (1 - t) + l1 * t) ≤ (1 - ka) * (u0 + u1 * (s - 0.5)) * P
    · have := a.trans_le m; /-> this : 0 < u0 + u1 * (s - 0.5) -/ gcongr
lemma quad_max (b : ℝ) {x0 x1 x : ℝ} (h : x0 ≤ x ∧ x ≤ x1) : 1.623076*x^2+b*x ≤ 1.623076*x0^2+b*x0 ∨ 1.623076*x^2+b*x ≤ 1.623076*x1^2+b*x1 := by
  obtain ⟨l,u⟩ := h; rcases le_total (2*1.623076*x+b) 0 with p|p
  --> l : x0 ≤ x;  u : x ≤ x1;  p : 2 * 1.623076 * x + b ≤ 0
  · left; /-> ⊢ 1.623076 * x ^ 2 + b * x ≤ 1.623076 * x0 ^ 2 + b * x0 -/ nlinarith [sq_nonneg (x-x0)]
  --> l : x0 ≤ x;  u : x ≤ x1;  p : 0 ≤ 2 * 1.623076 * x + b
  · right; /-> ⊢ 1.623076 * x ^ 2 + b * x ≤ 1.623076 * x1 ^ 2 + b * x1 -/ nlinarith [sq_nonneg (x-x1)]
lemma far_ok {x0 x1 y0 y1 ξ η} (o : Om ξ η) (X : x0 ≤ ξ ∧ ξ ≤ x1) (Y : y0 ≤ η ∧ η ≤ y1) (φ z) : ‖Ph ξ η φ-zax z‖ ≤ far x0 x1 y0 y1 z := by
  refine le_add_of_le_of_nonneg (le_sqrt_of_sq_le ?_) (by norm_num)
  --> ⊢ ‖Ph ξ η φ - zax z‖ ^ 2 ≤ max (max (dist2 x0 y0 z) (dist2 x0 y1 z)) (max (dist2 x1 y0 z) (dist2 x1 y1 z))
  have a (x) : dist2 x η z ≤ max (dist2 x y0 z) (dist2 x y1 z) := by rw [le_max_iff]; unfold dist2; /-> ⊢ 1.623076 * (x * x + η * η - 1) + z * (z - 2.548 * x * η) ≤ 1.623076 * (x * x + y0 * y0 - 1) + z * (z - 2.548 * x * y0) ∨ 1.623076 * (x * x + η * η - 1) + z * (z - 2.548 * x * η) ≤ 1.623076 * (x * x + y1 * y1 - 1) + z * (z - 2.548 * x * y1) -/ refine (quad_max (-2.548*z*x) Y).imp ?_ ?_ <;> intro h <;> linarith
  refine le_trans ?_ (max_le_max (a x0) (a x1)); rw [o.d,le_max_iff]; unfold dist2; /-> ⊢ 1.623076 * (ξ * ξ + η * η - 1) + z * (z - 2.548 * ξ * η) ≤ 1.623076 * (x0 * x0 + η * η - 1) + z * (z - 2.548 * x0 * η) ∨ 1.623076 * (ξ * ξ + η * η - 1) + z * (z - 2.548 * ξ * η) ≤ 1.623076 * (x1 * x1 + η * η - 1) + z * (z - 2.548 * x1 * η) -/ refine (quad_max (-2.548*z*η) X).imp ?_ ?_ <;> intro h <;> linarith
def kx (x : Space) := Nat.findGreatest (fun k => rk k ≤ ‖x‖) nr
lemma kx_le (x) : kx x ≤ nr := Nat.findGreatest_le _
lemma kx_lt (x) : kx x < nr+1 := Nat.lt_succ_of_le (kx_le x)
lemma bd_k (t : ℕ → ℝ) : Bd fun x => t (kx x) := ⟨measurable_from_nat.comp (measurable_findGreatest fun k _ => measurableSet_le measurable_const measurable_norm),∑ k∈range (nr+1), |t k|,fun x => single_le_sum (f:=fun k => |t k|) (fun _ _ => abs_nonneg _) (mem_range.2 (kx_lt x))⟩
structure Prob (c : ℕ) : Prop where
  r0 : rk 0=0
  rm : ∀ k < nr, rk k ≤ rk (k+1)
  n0 : 0 < nr
  t : 0 < lam c ∧ ∀ k < nr+1, 0 ≤ flo c k ∧ 0 ≤ gg c k ∧ 0 < sm c k
  q : 0 < nM c ∧ ∀ k < nq, 0 ≤ chg c k ∧ 0 < sw c k
  g : Grid c
  d : Disc c
  n : ∀ i < n1, ∀ j < n2, CellN c i j
  o : rk nr ≤ rout c ∧ gg c nr=0 ∧ (lam c+fhi c nr)*(12/rout c) ≤ ylo c nr
  rp : 0 < rk nr
  s : ∀ i < n1, ∀ j < n2, ∀ a < nM c, ∀ b < nM c, subok c i j ((a:ℕ)/nM c) ((a+1)/nM c) ((b:ℕ)/nM c) ((b+1)/nM c)=1
lemma Prob.sh {c} (P : Prob c) (x) : Sh (kx x) ‖x‖ := ⟨kx_le x,P.r0 ▸ g_mono P.rm (Nat.zero_le _) (kx_le x),Nat.findGreatest_spec (P:=fun k => rk k ≤ ‖x‖) (Nat.zero_le _) (by simp [P.r0]),fun h => (not_le.1 (Nat.findGreatest_is_greatest (P:=fun k => rk k ≤ ‖x‖) (Nat.lt_succ_self (kx x)) h)).le⟩
def Tab (c k) (f Y : ℝ) := flo c k ≤ f ∧ (k≠0 → f ≤ fhi c k) ∧ ylo c k+9.5*f ≤ Y
lemma Prob.rad {c w0 w1 k0 k1 m v J0 J1 Z ph q f Y} (P : Prob c) (h : radok c w0 w1 k0 k1 m v J0 J1 Z ph q=1) {x : Space} (T : Tab c (kx x) f Y) (a : w0 ≤ ‖x‖^2) (b : ‖x‖^2 ≤ w1) {J Z' p : ℝ} (j0 : J0 ≤ J) (j1 : J ≤ J1) (jp : 0 ≤ J) (z : Z ≤ Z') :
    m ≤ lam c+f ∧ sm c (kx x) ≤ v ∧ (ph ≤ p → q ≤ J*(Y-9.5*f+gg c (kx x)*(p-gg c (kx x)*(Kr (v+v) 0/2)))+Z'*f) := by
  obtain ⟨h1,h2,h3,h4⟩ := ite1 h
  --> h1 : k0 ≤ nr;  h2 : if k0 = 0 then 0 ≤ Z else rk k0 ^ 2 ≤ w0;  h3 : nr ≤ k1 ∨ w1 < rk (k1 + 1) ^ 2
  --> h4 : ∀ k < k1 + 1 - k0, m ≤ lam c + flo c (k0 + k) ∧ sm c (k0 + k) ≤ v ∧ q ≤ (fun k => have y := ylo c k + gg c k * (ph - gg c k * (cpi / √(v + v) / 2)); min (y * J0) (y * J1) + min (Z * flo c k) (Z * fhi c k)) (k0 + k)
  have l : k0 ≤ kx x := by split_ifs at h2; omega; /-> h✝ : ¬k0 = 0;  h2 : rk k0 ^ 2 ≤ w0 -/ exact Nat.le_findGreatest h1 (le_of_sq_le_sq (h2.trans a) (norm_nonneg _))
  have u : kx x ≤ k1 := h3.elim (kx_le x).trans fun h => not_lt.1 fun k => by
    --> h : w1 < rk (k1 + 1) ^ 2;  k : k1 < kx x  ⊢ False
    have := pow_le_pow_left₀ (P.r0 ▸ g_mono P.rm (Nat.zero_le (k1+1)) (k.trans_le (kx_le x))) ((g_mono P.rm k (kx_le x)).trans (P.sh x).2.2.1) 2; /-> this : rk k1.succ ^ 2 ≤ ‖x‖ ^ 2 -/ linarith
  have k := h4 (kx x-k0) (by omega); rw [Nat.add_sub_cancel' l] at k; obtain ⟨m1,v1,q1⟩ := k
  --> m1 : m ≤ lam c + flo c (kx x);  v1 : sm c (kx x) ≤ v
  --> q1 : q ≤ (fun k => have y := ylo c k + gg c k * (ph - gg c k * (cpi / √(v + v) / 2)); min (y * J0) (y * J1) + min (Z * flo c k) (Z * fhi c k)) (kx x)
  obtain ⟨f1,g1,s1⟩ := P.t.2 _ (kx_lt x)
  --> f1 : 0 ≤ flo c (kx x);  g1 : 0 ≤ gg c (kx x);  s1 : 0 < sm c (kx x)
  refine ⟨by linarith [T.1],v1,fun hp => ?_⟩
  --> hp : ph ≤ p  ⊢ q ≤ J * (Y - 9.5 * f + gg c (kx x) * (p - gg c (kx x) * (Kr (v + v) 0 / 2))) + Z' * f
  have e : min (Z*flo c (kx x)) (Z*fhi c (kx x)) ≤ Z*f := by
    by_cases k : kx x=0
    --> k : kx x = 0
    · rw [if_pos (by omega)] at h2; /-> h2 : 0 ≤ Z -/ exact min_le_of_left_le (mul_le_mul_of_nonneg_left T.1 h2)
    --> k : ¬kx x = 0
    · exact minm _ T.1 (T.2.1 k)
  have q2 := q1.trans (add_le_add (minm _ j0 j1) e)
  --> q2 : q ≤ (ylo c (kx x) + gg c (kx x) * (ph - gg c (kx x) * (cpi / √(v + v) / 2))) * J + Z * f
  rw [Kr_at0 (by linarith)]; unfold cpi at q2
  --> q2 : q ≤ (ylo c (kx x) + gg c (kx x) * (ph - gg c (kx x) * (2 / √π / √(v + v) / 2))) * J + Z * f
  --> ⊢ q ≤ J * (Y - 9.5 * f + gg c (kx x) * (p - gg c (kx x) * (2 / √π / √(v + v) / 2))) + Z' * f
  linarith [mul_le_mul_of_nonneg_left T.2.2 jp,mul_le_mul_of_nonneg_left hp (mul_nonneg jp g1),mul_le_mul_of_nonneg_left z (f1.trans T.1)]
lemma sub_ex {M : ℕ} (h : 0 < M) {t : ℝ} (o : t∈Set.Ico 0 1) : ∃ a < M, (a:ℕ)/(M:ℝ) ≤ t ∧ t ≤ (a+1)/M := by
  obtain ⟨a,b,c,d⟩ := g_ex (fun a => a/(M:ℝ)) (n:=M) (x:=t) (by simpa using o.1) (by simpa [h.ne'] using o.2)
  --> a : ℕ;  b : a < M;  c : ↑a / ↑M ≤ t;  d : t < ↑(a + 1) / ↑M
  exact ⟨a,b,c,by simpa using d.le⟩
lemma Prob.pt {c i j} (P : Prob c) (hi : i < n1) (hj : j < n2) {φ t s ξ η f Y} (ot : t∈Set.Ico (0:ℝ) 1) (os : s∈Set.Ico (0:ℝ) 1) (ex : ξ=GX c i+hX c i*t) (ey : η=GY c j+hY c j*s) (o : Om ξ η) (T : Tab c (kx (Ph ξ η φ)) f Y) :
    sm c (kx (Ph ξ η φ)) ≤ cd c i j 15 ∧ PtOK c i j t s ξ η (lam c+f) ((lam c+f)*vn (Ph ξ η φ)+Y+ons nq (chg c) (sw c) (sz c) (gg c (kx (Ph ξ η φ))) (cd c i j 15) (Ph ξ η φ)) := by
  obtain ⟨a,ha,A⟩ := sub_ex P.q.1 ot; obtain ⟨b,hb,B⟩ := sub_ex P.q.1 os
  --> a : ℕ;  ha : a < nM c;  A : ↑a / ↑(nM c) ≤ t ∧ t ≤ (↑a + 1) / ↑(nM c);  b : ℕ;  hb : b < nM c
  --> B : ↑b / ↑(nM c) ≤ s ∧ s ≤ (↑b + 1) / ↑(nM c)
  have h := P.s i hi j hj a ha b hb
  --> h : subok c i j (↑a / ↑(nM c)) ((↑a + 1) / ↑(nM c)) (↑b / ↑(nM c)) ((↑b + 1) / ↑(nM c)) = 1
  have tp : (0:ℝ) ≤ a/nM c := by positivity
  generalize (a:ℝ)/nM c=t0 at *; generalize ((a:ℝ)+1)/nM c=t1 at *; generalize (b:ℝ)/nM c=s0 at *; generalize ((b:ℝ)+1)/nM c=s1 at *
  --> t0 : ℝ;  tp : 0 ≤ t0;  t1 : ℝ;  A : t0 ≤ t ∧ t ≤ t1;  s0 s1 : ℝ;  B : s0 ≤ s ∧ s ≤ s1
  --> h : subok c i j t0 t1 s0 s1 = 1
  obtain ⟨gx,px,_,py,_⟩ := P.g.bx hi hj
  --> gx : 1 ≤ GX c i;  px : 0 < hX c i;  left✝ : -1 ≤ GY c j;  py : 0 < hY c j
  --> right✝ : GY c j + hY c j ≤ 1
  unfold subok at h; extract_lets hx hy vol x0 x1 y0 y1 e0 e1 J0 J1 w0 w1 k0 k1 m ph nn mx my at h
  --> hx hy vol x0 x1 y0 y1 e0 e1 J0 J1 w0 w1 : ℝ;  k0 k1 : ℕ;  m ph nn mx my : ℝ
  obtain ⟨m0,R,DX,DY,an,n0,n1⟩ := ite1 h; clear h
  --> m0 : 0 ≤ m
  --> R : radok c w0 w1 k0 k1 m (cd c i j 15) J0 J1 (9.5 * J0 - 15.288 * x1) ph (-afflo (-cd c i j 0) (-cd c i j 1) (-cd c i j 2) t0 t1 s0 s1 / vol + lam c * 15.288 * x1) = 1
  --> DX : dirok (Numerics.px c i j) (Numerics.px c (i + 1) j) (cd c i j 5) (cd c i j 6) (cd c i j 7) (cd c i j 4) (mx * (GX c i ^ 2 - 1)) (mx * (GX c i ^ 2 - 1 + 2 * GX c i * hx)) t0 t1 s0 s1 = 1
  --> DY : dirok (Numerics.py c i j) (Numerics.py c i (j + 1)) (cd c i j 8) (cd c i j 9) (cd c i j 10) (cd c i j 4) (my * (1 - GY c j ^ 2)) (my * (1 - GY c (j + 1) ^ 2)) s0 s1 t0 t1 = 1
  --> an : cd c i j 11 ≤ vol * m / 2 * (1 / (x1 ^ 2 - 1) + 1 / (1 - e0));  n0 : 0 ≤ nn
  --> n1 : ∑ k ∈ range nR, chi c k i j ^ 2 ≤ vol * J0 * nn
  have V : 0 < Vol c i j := by unfold Vol; positivity
  have ev : vol=Vol c i j := rfl
  have X : x0 ≤ ξ ∧ ξ ≤ x1 := ex ▸ ⟨add_le_add le_rfl (mul_le_mul_of_nonneg_left A.1 px.le),add_le_add le_rfl (mul_le_mul_of_nonneg_left A.2 px.le)⟩
  have Y' : y0 ≤ η ∧ η ≤ y1 := ey ▸ ⟨add_le_add le_rfl (mul_le_mul_of_nonneg_left B.1 py.le),add_le_add le_rfl (mul_le_mul_of_nonneg_left B.2 py.le)⟩
  have xp : 0 ≤ x0 := add_nonneg (zero_le_one.trans gx) (mul_nonneg px.le tp)
  have X0 := pow_le_pow_left₀ xp X.1 2; have X1 := pow_le_pow_left₀ (xp.trans X.1) X.2 2
  --> X0 : x0 ^ 2 ≤ ξ ^ 2;  X1 : ξ ^ 2 ≤ x1 ^ 2
  have E0 : e0 ≤ η^2 := by rw [←sq_abs η]; /-> ⊢ e0 ≤ |η| ^ 2 -/ exact pow_le_pow_left₀ (le_max_left _ _) (max_le (abs_nonneg _) (max_le (Y'.1.trans (le_abs_self _)) ((neg_le_neg Y'.2).trans (neg_le_abs _)))) 2
  have E1 : η^2 ≤ e1 := sq_le_sq' (by linarith only [le_max_left (-y0) y1,Y'.1]) (le_max_of_le_right Y'.2)
  have j0 : J0 ≤ JJ ξ η := by simp only [J0,JJ]; /-> ⊢ 1.623076 * (x0 ^ 2 - e1) ≤ 1.623076 * (ξ ^ 2 - η ^ 2) -/ linarith only [X0,E1]
  have af (a b d) : afflo a b d t0 t1 s0 s1 ≤ aff a b d t s := add_le_add (add_le_add le_rfl (mins b A)) (mins d B)
  obtain ⟨m1,v1,q⟩ := P.rad R T (by rw [o.n]; simp only [w0]; linarith only [X0,E0]) (by rw [o.n]; simp only [w1]; linarith only [X1,E1]) j0 (by simp only [J1,JJ]; linarith only [X1,E0]) o.J.le (Z':=9.5*JJ ξ η-15.288*ξ) (p:=∑ k∈range nq, chg c k*Kr (cd c i j 15+sw c k) ‖Ph ξ η φ-zax (sz c k)‖) (by linarith only [j0,X.2])
  --> m1 : m ≤ lam c + f;  v1 : sm c (kx (Ph ξ η φ)) ≤ cd c i j 15
  --> q : ph ≤ ∑ k ∈ range nq, chg c k * Kr (cd c i j 15 + sw c k) ‖Ph ξ η φ - zax (sz c k)‖ → -afflo (-cd c i j 0) (-cd c i j 1) (-cd c i j 2) t0 t1 s0 s1 / vol + lam c * 15.288 * x1 ≤ JJ ξ η * (Y - 9.5 * f + gg c (kx (Ph ξ η φ)) * (∑ k ∈ range nq, chg c k * Kr (cd c i j 15 + sw c k) ‖Ph ξ η φ - zax (sz c k)‖ - gg c (kx (Ph ξ η φ)) * (Kr (cd c i j 15 + cd c i j 15) 0 / 2))) + (9.5 * JJ ξ η - 15.288 * ξ) * f
  have oa := o.a; have ob := o.b; have oj := o.J; have m2 := m0.trans m1
  --> oa : 0 < ξ ^ 2 - 1;  ob : 0 < 1 - η ^ 2;  oj : 0 < JJ ξ η;  m2 : 0 ≤ lam c + f
  refine ⟨v1,?_,dir_ok DX A B ot ?_,dir_ok DY B A os ?_,an.trans ?_,n1.trans ?_⟩
  --> ⊢ aff (cd c i j 0) (cd c i j 1) (cd c i j 2) t s ≤ Vol c i j * (JJ ξ η * …)
  · have q := q (sum_le_sum fun k hk => by
      --> k : ℕ;  hk : k ∈ range nq
      --> ⊢ chg c k * ke (cd c i j 15 + sw c k) (far x0 x1 y0 y1 (sz c k)) ≤ chg c k * Kr (cd c i j 15 + sw c k) ‖Ph ξ η φ - zax (sz c k)‖
      obtain ⟨a,b⟩ := P.q.2 k (mem_range.1 hk)
      --> ha : a✝ < nM c;  hb : b✝ < nM c;  a : 0 ≤ chg c k;  b : 0 < sw c k
      have p := add_pos ((P.t.2 _ (kx_lt _)).2.2.trans_le v1) b
      --> p : 0 < cd c i j 15 + sw c k
      rw [ke,←Kr_ke p (by unfold far; positivity)]; /-> ⊢ chg c k * Kr (cd c i j 15 + sw c k) (far x0 x1 y0 y1 (sz c k)) ≤ … -/ exact mul_le_mul_of_nonneg_left (Kr_mono p le_rfl (norm_nonneg _) (far_ok o X Y' _ _)) a)
    --> q : -afflo (-cd c i j 0) (-cd c i j 1) (-cd c i j 2) t0 t1 s0 s1 / vol + lam c * 15.288 * x1 ≤ JJ ξ η * (Y - 9.5 * f + gg c (kx (Ph ξ η φ)) * (∑ k ∈ range nq, chg c k * Kr (cd c i j 15 + sw c k) ‖Ph ξ η φ - zax (sz c k)‖ - gg c (kx (Ph ξ η φ)) * (Kr (cd c i j 15 + cd c i j 15) 0 / 2))) + (9.5 * JJ ξ η - 15.288 * ξ) * f
    have au (a b d) : aff a b d t s ≤ -afflo (-a) (-b) (-d) t0 t1 s0 s1 := by have := af (-a) (-b) (-d); unfold aff at this ⊢; /-> this : afflo (-a) (-b) (-d) t0 t1 s0 s1 ≤ -a + -b * (t - 0.5) + -d * (s - 0.5)  ⊢ a + b * (t - 0.5) + d * (s - 0.5) ≤ -afflo (-a) (-b) (-d) t0 t1 s0 s1 -/ linarith only [this]
    refine (au _ _ _).trans ((div_le_iff₀' V).1 ?_); rw [ev] at q; unfold ons
    --> q : … / Vol c i j + lam c * 15.288 * x1 ≤ …
    --> ⊢ -afflo (-cd c i j 0) (-cd c i j 1) (-cd c i j 2) t0 t1 s0 s1 / Vol c i j ≤ JJ ξ η * ((lam c + f) * vn (Ph ξ η φ) + Y + gg c (kx (Ph ξ η φ)) * (∑ k ∈ range nq, chg c k * Kr (cd c i j 15 + sw c k) ‖Ph ξ η φ - zax (sz c k)‖ - gg c (kx (Ph ξ η φ)) * (Kr (cd c i j 15 + cd c i j 15) 0 / 2)))
    linear_combination q-(lam c+f)*o.vn φ+15.288*mul_le_mul_of_nonneg_left X.2 P.t.1.le
  --> ⊢ mx * (GX c i ^ 2 - 1) * (1 - t) + mx * (GX c i ^ 2 - 1 + 2 * GX c i * hx) * t ≤ Vol c i j * (lam c + f) / 2 / hX c i ^ 2 * (ξ ^ 2 - 1)
  · rw [show mx=Vol c i j*m/2/hX c i^2 from rfl,mul_assoc _ _ (1-t),mul_assoc _ _ t,←mul_add]
    --> ⊢ Vol c i j * m / 2 / hX c i ^ 2 * ((GX c i ^ 2 - 1) * (1 - t) + (GX c i ^ 2 - 1 + 2 * GX c i * hx) * t) ≤ …
    exact (mul_le_mul_of_nonneg_left (c:=ξ^2-1) (by rw [ex,show hx=hX c i from rfl]; linarith only [sq_nonneg (hX c i*t)]) (by positivity)).trans (by gcongr)
  --> ⊢ my * (1 - GY c j ^ 2) * (1 - s) + my * (1 - GY c (j + 1) ^ 2) * s ≤ Vol c i j * (lam c + f) / 2 / hY c j ^ 2 * (1 - η ^ 2)
  · rw [show my=Vol c i j*m/2/hY c j^2 from rfl,mul_assoc _ _ (1-s),mul_assoc _ _ s,←mul_add]
    --> ⊢ Vol c i j * m / 2 / hY c j ^ 2 * ((1 - GY c j ^ 2) * (1 - s) + (1 - GY c (j + 1) ^ 2) * s) ≤ …
    exact (mul_le_mul_of_nonneg_left (c:=1-η^2) (by rw [ey,hY]; linarith only [mul_nonneg (sq_nonneg (GY c (j+1)-GY c j)) (mul_nonneg os.1 (sub_pos.2 os.2).le)]) (by positivity)).trans (by gcongr)
  --> ⊢ vol * m / 2 * (1 / (x1 ^ 2 - 1) + 1 / (1 - e0)) ≤ Vol c i j * (lam c + f) / 2 * (1 / (ξ ^ 2 - 1) + 1 / (1 - η ^ 2))
  · have := oa.trans_le (sub_le_sub_right X1 1); have := ob.trans_le (sub_le_sub_left E0 1); rw [ev]; /-> this✝ : 0 < x1 ^ 2 - 1;  this : 0 < 1 - e0  ⊢ Vol c i j * m / 2 * (1 / (x1 ^ 2 - 1) + 1 / (1 - e0)) ≤ … -/ gcongr
  --> ⊢ vol * J0 * nn ≤ Vol c i j * JJ ξ η * aff (cd c i j 12) (cd c i j 13) (cd c i j 14) t s
  · exact mul_le_mul (mul_le_mul_of_nonneg_left j0 V.le) (af _ _ _) n0 (by positivity)
attribute [local irreducible] Kr in
lemma Kr_m {f g : Space → ℝ} (a : Measurable f) (b : Measurable g) : Measurable fun x => Kr (f x) (g x) := (Kr_meas.comp (a.prodMk b) :)
attribute [local irreducible] Kr in
lemma Prob.cert {c n} (P : Prob c) {f Y : Space → ℝ} (cf : Continuous f) (aY : Adm Y) (T : ∀ x, Tab c (kx x) (f x) (Y x)) {ψ : Cf (n+1) → ℝ} (h : Test ψ) {σ} (A : Anti σ ψ) {F a} (hF : HI F a) (K : Space → Space → ℝ)
    (hK : ∀ x y, x≠y → gg c (kx x)*gg c (kx y)*Kr (sm c (kx x)+sm c (kx y)) ‖x-y‖ ≤ K x y)
    (le : ∀ x : Cf (n+1), (∑ i, (lam c+f (x i))*Gs ψ i x)/2+(∑ i, ((lam c+f (x i))*vn (x i)+Y (x i))+(∑ i, ∑ j∈univ.erase i, K (x i) (x j))/2+cst c)*ψ x^2 = F x) : 0 ≤ a := by
  let v (x) := max (sm c (kx x)) (∑ q∈Cs, (SS c q.1 q.2).indicator (fun _ => cd c q.1 q.2 15) x)
  have t (x) := P.t.2 _ (kx_lt x)
  --> t : ∀ (x : Space), 0 ≤ flo c (kx x) ∧ 0 ≤ gg c (kx x) ∧ 0 < sm c (kx x)
  have vl (x) : sm c (kx x) ≤ v x := le_max_left _ _
  have vp (x) := (t x).2.2.trans_le (vl x)
  --> vp : ∀ (x : Space), 0 < v x
  have mv : Measurable v := (bd_k _).m.max (Finset.measurable_sum _ fun q _ => measurable_const.indicator (Sc_m _ _ _ _))
  have bo : Bd fun x => ons nq (chg c) (sw c) (sz c) (gg c (kx x)) (v x) x := by
    refine (bd_k _).tm ((Bd.sum _ fun k hk => (Bd.k _).tm ⟨Kr_m (mv.add_const _) (by fun_prop),Kr (sw c k) 0,fun x => ?_⟩).sub ((bd_k _).tm (Bd.tm ⟨Kr_m (f:=fun x => v x+v x) (mv.add mv) measurable_const,(bd_k fun k => Kr (sm c k) 0).b.imp fun C h x => ?_⟩ (.k 2⁻¹)))) <;> rw [abs_of_nonneg (Kr_nn _ _)]
    --> k : ℕ;  hk : k < nq;  x : Space  ⊢ Kr (v x + sw c k) ‖x - zax (sz c k)‖ ≤ Kr (sw c k) 0
    · exact Kr_mono (P.q.2 k hk).2 (by linarith [vp x]) le_rfl (norm_nonneg _)
    --> C : ℝ;  h : ∀ (x : Space), |Kr (sm c (kx x)) 0| ≤ C;  x : Space  ⊢ Kr (v x + v x) 0 ≤ C
    · exact (Kr_mono (t x).2.2 (by linarith [vp x,vl x]) le_rfl le_rfl).trans (le_of_abs_le (h x))
  have cm : Continuous fun x => lam c+f x := by fun_prop
  have m0 (x) : 0 ≤ lam c+f x := add_nonneg P.t.1.le ((t x).1.trans (T x).1)
  have aQ := ((adm_vn.mul cm).add aY).add bo.adm
  --> aQ : Adm fun x => (lam c + f x) * vn x + Y x + ons nq (chg c) (sw c) (sz c) (gg c (kx x)) (v x) x
  refine (oneB P.g P.d (fun p hp => ?_) cm m0 aQ fun x o l => ?_).lift (.c cm) aQ h A hF fun x inj => ?_
  --> p : ℕ × ℕ;  hp : p ∈ Cs
  --> ⊢ CellOK c p.1 p.2 (fun x => lam c + f x) fun x => (lam c + f x) * vn x + Y x + ons nq (chg c) (sw c) (sz c) (gg c (kx x)) (v x) x
  · obtain ⟨hi,hj⟩ := mCs.1 hp; have B := P.g.bx hi hj
    --> hi : p.1 < n1;  hj : p.2 < n2;  B : Bx (GX c p.1) (hX c p.1) (GY c p.2) (hY c p.2)
    refine ⟨B,P.n _ hi _ hj,fun φ t a s b o => ?_⟩
    --> hF : HI F a✝;  φ t : ℝ;  a : t ∈ Set.Ico 0 1;  s : ℝ;  b : s ∈ Set.Ico 0 1
    --> o : Om (GX c p.1 + hX c p.1 * t) (GY c p.2 + hY c p.2 * s)
    --> ⊢ PtOK c p.1 p.2 t s (GX c p.1 + hX c p.1 * t) (GY c p.2 + hY c p.2 * s) (lam c + f (Pt c p.1 p.2 φ t s)) ((lam c + f (Pt c p.1 p.2 φ t s)) * vn (Pt c p.1 p.2 φ t s) + Y (Pt c p.1 p.2 φ t s) + ons nq (chg c) (sw c) (sz c) (gg c (kx (Pt c p.1 p.2 φ t s))) (v (Pt c p.1 p.2 φ t s)) (Pt c p.1 p.2 φ t s))
    obtain ⟨l,k⟩ := P.pt hi hj (φ:=φ) a b rfl rfl o (T _); have ⟨_,x,_,y,_⟩ := B
    --> l : sm c (kx (Ph (GX c p.1 + hX c p.1 * t) (GY c p.2 + hY c p.2 * s) φ)) ≤ cd c p.1 p.2 15
    --> left✝¹ : 1 ≤ GX c p.1;  x : 0 < hX c p.1;  left✝ : -1 ≤ GY c p.2;  y : 0 < hY c p.2
    --> right✝ : GY c p.2 + hY c p.2 ≤ 1
    have m : Pt c p.1 p.2 φ t s∈SS c p.1 p.2 := ⟨o.off φ,by rw [Pt,o.xi,o.et]; refine ⟨⟨?_,?_⟩,?_,?_⟩ <;> nlinarith only [a.1,a.2,b.1,b.2,x,y]⟩
    have : v (Pt c p.1 p.2 φ t s)=cd c p.1 p.2 15 := by simp only [v,P.g.sum hp m]; /-> ⊢ max (sm c (kx (Pt c p.1 p.2 φ t s))) (cd c p.1 p.2 15) = cd c p.1 p.2 15 -/ exact max_eq_right l
    rw [this]; /-> ⊢ PtOK c p.1 p.2 t s (GX c p.1 + hX c p.1 * t) (GY c p.2 + hY c p.2 * s) (lam c + f (Pt c p.1 p.2 φ t s)) (… + ons nq (chg c) (sw c) (sz c) (gg c (kx (Pt c p.1 p.2 φ t s))) (cd c p.1 p.2 15) (Pt c p.1 p.2 φ t s)) -/ exact k
  --> x : Space;  o : Off x;  l : GX c n1 ≤ xi x
  --> ⊢ 0 ≤ (lam c + f x) * vn x + Y x + ons nq (chg c) (sw c) (sz c) (gg c (kx x)) (v x) x
  · obtain ⟨o,φ,_,e⟩ := o.ex
    --> o : Om (xi x) (et x);  φ : ℝ;  left✝ : φ ∈ Set.Ico 0 1;  e : Ph (xi x) (et x) φ = x
    have a := o.rA φ; have b := o.rB φ; have d := o.n φ; rw [e] at a b d
    --> hF : HI F a✝;  a : ‖x - zax (-1.274)‖ = 1.274 * (xi x + et x)
    --> b : ‖x - zax 1.274‖ = 1.274 * (xi x - et x);  d : ‖x‖ ^ 2 = 1.623076 * (xi x ^ 2 + et x ^ 2 - 1)
    have rp := P.rp.trans_le P.o.1
    --> rp : 0 < rout c
    have ro : rout c ≤ 1.274*(xi x-1) := by unfold rout; /-> ⊢ 1.274 * (GX c n1 - 1) ≤ 1.274 * (xi x - 1) -/ linarith
    have k : kx x=nr := (kx_le x).antisymm (Nat.le_findGreatest le_rfl (P.o.1.trans (ro.trans (le_of_sq_le_sq (by linarith [sq_nonneg (et x),o.1]) (norm_nonneg _)))))
    have w : -(12/rout c) ≤ vn x := by
      have a := one_div_le_one_div_of_le (b:=‖x-zax (-1.274)‖) rp (by linarith [o.2.1])
      --> hF : HI F a✝¹;  a : 1 / ‖x - zax (-1.274)‖ ≤ 1 / rout c
      have b := one_div_le_one_div_of_le (b:=‖x-zax 1.274‖) rp (by linarith [o.2.2])
      --> b : 1 / ‖x - zax 1.274‖ ≤ 1 / rout c
      rw [vn,div_eq_mul_one_div 12]; /-> ⊢ -(12 * (1 / rout c)) ≤ -6 * (1 / ‖x - zax (-1.274)‖ + 1 / ‖x - zax 1.274‖) -/ linarith
    have f0 := (t x).1.trans (T x).1
    --> f0 : 0 ≤ f x
    obtain ⟨_,u,y⟩ := T x; rw [k] at u y
    --> left✝ : flo c (kx x) ≤ f x;  u : nr ≠ 0 → f x ≤ fhi c nr;  y : ylo c nr + 9.5 * f x ≤ Y x
    simp only [ons,k,P.o.2.1,zero_mul]
    --> ⊢ 0 ≤ (lam c + f x) * vn x + Y x + 0
    linarith [P.o.2.2,mul_le_mul_of_nonneg_left w (m0 x),mul_le_mul_of_nonneg_left (u P.n0.ne') (show 0 ≤ 12/rout c by positivity)]
  --> x : Cf (n + 1);  inj : ∀ (i j : Fin (n + 1)), j ≠ i → x i ≠ x j
  --> ⊢ (∑ i, (lam c + f (x i)) * Gs ψ i x) / 2 + (∑ i, ((lam c + f (x i)) * vn (x i) + Y (x i) + ons nq (chg c) (sw c) (sz c) (gg c (kx (x i))) (v (x i)) (x i)) + 2 * ∑ i ∈ range n1, ∑ j ∈ range n2, cd c i j 12) * ψ x ^ 2 ≤ F x
  · rw [←le]; refine add_le_add le_rfl (mul_le_mul_of_nonneg_right ?_ (sq_nonneg _))
    --> ⊢ … + … ≤ ∑ i, ((lam c + f (x i)) * vn (x i) + Y (x i)) + (∑ i, ∑ j ∈ univ.erase i, K (x i) (x j)) / 2 + cst c
    have o := onsager nq (chg c) (sw c) (sz c) (fun k h => (P.q.2 k h).2) (fun i => gg c (kx (x i))) (fun i => v (x i)) (fun _ => vp _) x
    --> o : ∑ i, ons nq (chg c) (sw c) (sz c) (gg c (kx (x i))) (v (x i)) (x i) ≤ onc nq (chg c) (sw c) (sz c) + (∑ i, ∑ j ∈ univ.erase i, gg c (kx (x i)) * gg c (kx (x j)) * Kr (v (x i) + v (x j)) ‖x i - x j‖) / 2
    have s := sum_le_sum (s:=univ) fun i _ => sum_le_sum (s:=univ.erase i) fun j hj => (mul_le_mul_of_nonneg_left (Kr_mono (add_pos (t (x i)).2.2 (t (x j)).2.2) (add_le_add (vl _) (vl _)) (norm_nonneg (x i-x j)) le_rfl) (mul_nonneg (t (x i)).2.1 (t (x j)).2.1)).trans (hK _ _ (inj i j (ne_of_mem_erase hj)))
    --> s : ∑ i, ∑ i_1 ∈ univ.erase i, gg c (kx (x i)) * gg c (kx (x i_1)) * Kr (v (x i) + v (x i_1)) ‖x i - x i_1‖ ≤ ∑ i, ∑ i_1 ∈ univ.erase i, K (x i) (x i_1)
    have e : cst c=onc nq (chg c) (sw c) (sz c)+2*∑ i∈range n1, ∑ j∈range n2, cd c i j 12 := by
      unfold cst onc; congr 2; refine sum_congr rfl fun k hk => sum_congr rfl fun l hl => ?_
      --> k : ℕ;  hk : k ∈ range nq;  l : ℕ;  hl : l ∈ range nq
      --> ⊢ chg c k * chg c l * kb (sw c k + sw c l) ((sz c k - sz c l) ^ 2) = chg c k * chg c l * Kr (sw c k + sw c l) ‖zax (sz c k) - zax (sz c l)‖
      rw [Kr_kb (add_pos (P.q.2 k (mem_range.1 hk)).2 (P.q.2 l (mem_range.1 hl)).2),nz]; /-> ⊢ … = chg c k * chg c l * kb (sw c k + sw c l) ((zax (sz c k)).ofLp 0 ^ 2 + (zax (sz c k)).ofLp 1 ^ 2 + ((zax (sz c k)).ofLp 2 - sz c l) ^ 2) -/ simp [zax]
    rw [sum_add_distrib]; /-> ⊢ ∑ x_1, ((lam c + f (x x_1)) * vn (x x_1) + Y (x x_1)) + ∑ x_1, ons nq (chg c) (sw c) (sz c) (gg c (kx (x x_1))) (v (x x_1)) (x x_1) + … ≤ … -/ linarith
lemma pair_ok {A G P v lo hi r} (h : 0 ≤ pairfin A G P √v lo hi) (g : 0 ≤ G) (v0 : 0 < v) (r0 : 0 < r) (l : lo ≤ r) (u : r ≤ hi) : G*Kr v r ≤ A*(1/r)-P := by
  unfold pairfin at h; extract_lets z e s at h
  --> z e s : ℝ
  --> h : 0 ≤ A - max (G * (e + s * (lo / √v - z)) + P * lo) (G * (e + s * (hi / √v - z)) + P * hi)
  rw [sub_nonneg,max_le_iff] at h
  --> h : G * (e + s * (lo / √v - z)) + P * lo ≤ A ∧ G * (e + s * (hi / √v - z)) + P * hi ≤ A
  have t : G*erf (r/√v) ≤ G*(e+s*(r/√v-z)) := mul_le_mul_of_nonneg_left (erf_tan (abs_nonneg _) (by positivity)) g
  have : G*erf (r/√v) ≤ A-P*r := by
    simp only [div_eq_mul_inv] at h t ⊢
    --> h : G * (e + s * (lo * (√v)⁻¹ - z)) + P * lo ≤ A ∧ G * (e + s * (hi * (√v)⁻¹ - z)) + P * hi ≤ A
    --> t : G * erf (r * (√v)⁻¹) ≤ G * (e + s * (r * (√v)⁻¹ - z))  ⊢ G * erf (r * (√v)⁻¹) ≤ A - P * r
    rcases min_le_iff.1 (minm (-(G*s*(√v)⁻¹+P)) l u) with q|q <;> linarith [h.1,h.2]
  rw [Kr_ke v0 r0]; field_simp; /-> ⊢ G * erf (r / √v) ≤ A - r * P -/ linarith
end
noncomputable section
open MeasureTheory Real Function Finset Numerics
lemma kprob {n} (P : Prob 1) (g : ∀ k < nr+1, gg 1 k^2 ≤ lam 1) {ψ : Cf (n+1) → ℝ} (h : Test ψ) {σ} (A : Anti σ ψ) (E) : ∃ b, HI (fun x => (∑ i, bb (kx (x i)))*ψ x^2) b ∧ 0 ≤ lam 1*(∫ x, ed E ψ x)+b+(lam 1*E+cst 1-(n+1)*mu 1)*∫ x, ψ x^2 := by
  have I := HI.of ((Adm.sum univ (bd_k bb).adm.ev).i2 h)
  --> I : HI (fun x => (∑ i, bb (kx (x i))) * ψ x ^ 2) (∫ (x : Cf (n + 1)), (∑ i, bb (kx (x i))) * ψ x ^ 2)
  refine ⟨_,I,P.cert (f:=fun _ => 0) continuous_const (bd_k fun k => bb k-mu 1).adm (by simp [Tab,flo,fhi,ylo]) h A ((((HI.of (h.ed E)).mul _).add I).add ((HI.of h.i2).mul _)) (fun x y => lam 1*(1/‖x-y‖)) (fun x y e => ?_) fun x => ?_⟩
  --> x y : Space;  e : x ≠ y
  --> ⊢ gg 1 (kx x) * gg 1 (kx y) * Kr (sm 1 (kx x) + sm 1 (kx y)) ‖x - y‖ ≤ lam 1 * (1 / ‖x - y‖)
  · exact mul_le_mul (by linarith [g _ (kx_lt x),g _ (kx_lt y),sq_nonneg (gg 1 (kx x)-gg 1 (kx y))]) (Kr_le (add_pos (P.t.2 _ (kx_lt x)).2.2 (P.t.2 _ (kx_lt y)).2.2) (norm_pos_iff.2 (sub_ne_zero.2 e))) (Kr_nn _ _) P.t.1.le
  --> x : Cf (n + 1)
  --> ⊢ (∑ i, (lam 1 + 0) * Gs ψ i x) / 2 + (∑ i, ((lam 1 + 0) * vn (x i) + (bb (kx (x i)) - mu 1)) + (∑ i, ∑ j ∈ univ.erase i, lam 1 * (1 / ‖x i - x j‖)) / 2 + cst 1) * ψ x ^ 2 = lam 1 * ed E ψ x + (∑ i, bb (kx (x i))) * ψ x ^ 2 + … * ψ x ^ 2
  · simp only [ed,VV,add_zero,sum_erase_eq_sub (mem_univ _),sub_self,norm_zero,div_zero,mul_zero,sub_zero,sum_add_distrib,sum_sub_distrib,←mul_sum,sum_const,card_univ,Fintype.card_fin,nsmul_eq_mul]; push_cast; /-> ⊢ (lam 1 * ∑ i, Gs ψ i x) / 2 + (lam 1 * ∑ i, vn (x i) + (∑ x_1, bb (kx (x x_1)) - (↑n + 1) * mu 1) + (lam 1 * ∑ i, ∑ i_1, 1 / ‖x i - x i_1‖) / 2 + cst 1) * ψ x ^ 2 = lam 1 * ((∑ i, Gs ψ i x) / 2 + (∑ i, vn (x i) + (∑ i, ∑ j, 1 / ‖x i - x j‖) / 2 - E) * ψ x ^ 2) + (∑ x_1, bb (kx (x x_1))) * ψ x ^ 2 + … -/ ring
abbrev Mol := molecule 10 5 nuclei
lemma st_iff {ψ} : Mol.IsState ψ ↔ Test ψ ∧ Anti s10 ψ ∧ ∫ x, ψ x^2=1 := by
  have : Mol.Allowed ψ ↔ Anti s10 ψ := by simp only [molecule,Pauli,Anti,s10,decide_eq_decide]
  exact ⟨fun ⟨a,b,c,d⟩ => ⟨⟨a,b⟩,this.1 c,d⟩,fun ⟨a,c,d⟩ => ⟨a.s,a.k,this.2 c,d⟩⟩
lemma coul_eq {n} (x : Cf n) : coulomb nuclei x=VV x := by
  have a (i j : Fin n) : 1/‖x i-x j‖=(if j < i then 1/‖x i-x j‖ else 0)+(if i < j then 1/‖x j-x i‖ else 0) := by
    rcases lt_trichotomy i j with h|h|h
    --> h : i < j
    · simp [h,h.not_gt,norm_sub_rev]
    --> h : i = j
    · simp [h]
    --> h : j < i
    · simp [h,h.not_gt]
  have b := sum_congr (s₁:=univ) rfl fun i _ => sum_congr (s₁:=univ) rfl fun j _ => a i j
  --> b : ∑ i, ∑ j, 1 / ‖x i - x j‖ = ∑ i, ∑ j, ((if j < i then 1 / ‖x i - x j‖ else 0) + if i < j then 1 / ‖x j - x i‖ else 0)
  simp only [sum_add_distrib] at b; rw [sum_comm (f:=fun i j : Fin n => if i < j then 1/‖x j-x i‖ else 0)] at b
  --> b : ∑ i, ∑ j, 1 / ‖x i - x j‖ = (∑ x_1, ∑ x_2, if x_2 < x_1 then 1 / ‖x x_1 - x x_2‖ else 0) + ∑ y, ∑ x_1, if x_1 < y then 1 / ‖x y - x x_1‖ else 0
  simp only [←sum_filter,filter_gt_eq_Iio] at b
  --> b : ∑ i, ∑ j, 1 / ‖x i - x j‖ = ∑ x_1, ∑ x_2 < x_1, 1 / ‖x x_1 - x x_2‖ + ∑ x_1, ∑ x_2 < x_1, 1 / ‖x x_1 - x x_2‖
  have c (y : Space) : (nuclei.map fun n => n.1/‖y-n.2‖).sum = -vn y := by simp [nuclei,vn,zax]; /-> ⊢ 6 / ‖y - !₂[0, 0, -1.274]‖ + 6 / ‖y - !₂[0, 0, 1.274]‖ = 6 * (‖y - !₂[0, 0, -1.274]‖⁻¹ + ‖y - !₂[0, 0, 1.274]‖⁻¹) -/ ring
  simp only [coulomb,c,VV,b,sum_sub_distrib,sum_neg_distrib]; /-> ⊢ ∑ x_1, ∑ j < x_1, 1 / ‖x x_1 - x j‖ - -∑ x_1, vn (x x_1) = ∑ x_1, vn (x x_1) + (∑ x_1, ∑ j < x_1, 1 / ‖x x_1 - x j‖ + ∑ x_1, ∑ j < x_1, 1 / ‖x x_1 - x j‖) / 2 -/ ring
lemma en_eq {ψ} (h : Mol.IsState ψ) (E) : Mol.energy ψ=(∫ x, ed E ψ x)+(E+nuclearRepulsion nuclei) := by
  obtain ⟨T,_,N⟩ := st_iff.1 h
  --> T : Test ψ;  left✝ : Anti s10 ψ;  N : ∫ (x : Fin 10 → Space), ψ x ^ 2 = 1
  refine (((HI.of (T.ed E)).add ((HI.of T.i2).mul (E+nuclearRepulsion nuclei))).cg (fun x => ?_) (by rw [N,mul_one])).e
  --> x : Cf 10
  --> ⊢ kinetic Mol.mass ψ x + Mol.potential x * ψ x ^ 2 = ed E ψ x + (E + nuclearRepulsion nuclei) * ψ x ^ 2
  simp only [kinetic,molecule,coul_eq,ed,Gs,DD,←sum_div]; /-> ⊢ (∑ i, ∑ i_1, (fderiv ℝ ψ x) (Pi.single i (EuclideanSpace.single i_1 1)) ^ 2) / (2 * 1) + (VV x + nuclearRepulsion nuclei) * ψ x ^ 2 = (∑ i, ∑ k, (fderiv ℝ ψ x) (Pi.single i (EuclideanSpace.single k 1)) ^ 2) / 2 + (VV x - E) * ψ x ^ 2 + … -/ ring
lemma low_of {E} (h : ∀ ψ, Mol.IsState ψ → E+nuclearRepulsion nuclei ≤ Mol.energy ψ) : Low s10 E := by
  intro ψ T A
  --> ψ : Cf 10 → ℝ;  T : Test ψ;  A : Anti s10 ψ  ⊢ 0 ≤ ∫ (x : Cf 10), ed E ψ x
  by_cases z : ∀ x, ψ x=0
  --> z : ∀ (x : Cf 10), ψ x = 0
  · simp [funext z,ed,Gs,DD]
  --> z : ¬∀ (x : Cf 10), ψ x = 0
  obtain ⟨x,z⟩ := not_forall.1 z
  --> x : Cf 10;  z : ¬ψ x = 0
  have p : 0 < ∫ y, ψ y^2 := integral_pos_of_integrable_nonneg_nonzero (x:=x) (T.c.pow 2) T.i2 (fun _ => sq_nonneg _) (pow_ne_zero 2 z)
  obtain ⟨c,c2⟩ : ∃ c : ℝ, c^2=(∫ y, ψ y^2)⁻¹ := ⟨_,sq_sqrt (by positivity)⟩
  have S : Mol.IsState fun x => c*ψ x := st_iff.2 ⟨T.perm 1 c,fun i j e s x => by simp [A i j e s],by simp [mul_pow,integral_const_mul,c2,p.ne']⟩
  have e (x) : ed E (fun x => c*ψ x) x=c^2*ed E ψ x := ed_perm T 1 c E x
  have := h _ S; simp only [en_eq S E,e,integral_const_mul,c2] at this
  --> this : E + nuclearRepulsion nuclei ≤ ((∫ (y : Cf 10), ψ y ^ 2)⁻¹ * ∫ (a : Cf 10), ed E ψ a) + (E + nuclearRepulsion nuclei)
  exact nonneg_of_mul_nonneg_right (by linarith) (inv_pos.2 p)
lemma dens (P : Prob 0) (P1 : Prob 1) (hB : ∀ j < nf, 0 < fB j) (g : ∀ k < nr+1, 0 ≤ al k ∧ lam 1*al k ≤ flo 0 k ∧ gg 1 k^2 ≤ lam 1)
    (w : WW ≤ 9*mu 1-cst 1-lam 1*Eup) (kp : ∀ k < nr, 0 < rk (k+1)) (pi : ∀ l < nr+1, PP nr l ≤ 0)
    (pf : ∀ k < nr, ∀ l < k+1, 0 ≤ pairfin (lam 0+flo 0 k+flo 0 l) (gg 0 k*gg 0 l) (PP k l) √(sm 0 k+sm 0 l) (max 0 (rk k-rk (l+1))) (rk (k+1)+rk (l+1)))
    {E} (L : Low s10 E) (eu : E ≤ Eup) {a} (a0 : 0 < a) (a1 : a < 0.0000001) {ψ} (T : Test ψ) (A : Anti s10 ψ) (N : ∫ x, ψ x^2=1) {d} (I : HI (fun x => ∑ i, (FF a (x i)*ed E ψ x+(LL a (x i)+π*spike a ‖x i‖)*ψ x^2)) d) :
    π*mean (fun x => ∑ i, spike a ‖x i‖) ψ ≤ d+lam 0*(∫ x, ed E ψ x)+(lam 0*Eup+cst 0-10*mu 0) := by
  have tb (x) := FF_tab hB a0 a1 (P.sh x) fun z => by have := kp (kx x-1) (by have := kx_le x; omega); /-> x : Space;  z : kx x ≠ 0;  this : 0 < rk (kx x - 1 + 1)  ⊢ 0 < rk (kx x) -/ rwa [Nat.sub_add_cancel (by omega)] at this
  --> tb : ∀ (x : Space), flo 0 (kx x) ≤ FF a x ∧ (kx x ≠ 0 → FF a x ≤ fhi 0 (kx x)) ∧ ylo 0 (kx x) + 9.5 * FF a x ≤ LL a x + (WW * al (kx x) + 9 * pp (kx x) - mu 0)
  have t (x) := P.t.2 _ (kx_lt x)
  --> t : ∀ (x : Space), 0 ≤ flo 0 (kx x) ∧ 0 ≤ gg 0 (kx x) ∧ 0 < sm 0 (kx x)
  have lp := FF_lap hB a0; have bf := FF_bd hB a0
  --> lp : Lap (FF a) fun x => LL a x + π * spike a ‖x‖;  bf : Bd (FF a)
  have cs : Continuous fun x : Space => spike a ‖x‖ := Continuous.div (by fun_prop) (by fun_prop) fun x => by positivity
  have aL : Adm (LL a) := by simpa using (Adm.c lp.c).sub ((Adm.c cs).cm π)
  let R (i) (x : Cf 10) := FF a (x i)*ed E ψ x-FF a (x i)*Gs ψ i x/2+(al (kx (x i))*(∑ j, bb (kx (x j))-bb (kx (x i))-WW)-FF a (x i)*(vn (x i)+∑ j, 1/‖x i-x j‖))*ψ x^2
  have IR (i) : HI (R i) _ := .of ((((bf.ev i).int (T.ed E)).sub ((T.Gs (bf.ev i).adm i).div_const 2)).add (((((bd_k al).ev i).mul (((Adm.sum _ (bd_k bb).adm.ev).sub ((bd_k bb).adm.ev i)).sub (.const _))).sub ((bf.ev i).mul ((adm_vn.ev i).add (.sum _ (adm_ee i))))).i2 T))
  --> IR : ∀ (i : Fin 10), HI (R i) (∫ (x : Cf 10), R i x)
  have R0 (i) : 0 ≤ ∫ x, R i x := ((IR i).sr i).nn fun y => by
    --> i : Fin 10;  y : Space  ⊢ 0 ≤ ∫ (z : Cf 9), R i (ins i y z)
    have U := T.sr i y
    --> U : Test fun z => ψ (ins i y z)
    have B : Anti (fun j => s10 (i.succAbove j)) fun z => ψ (ins i y z) := fun p q e s z => by
      --> p q : Fin 9;  e : p ≠ q;  s : (fun j => s10 (i.succAbove j)) p = (fun j => s10 (i.succAbove j)) q
      --> z : Fin 9 → Space  ⊢ (fun z => ψ (ins i y z)) (z ∘ ⇑(Equiv.swap p q)) = -(fun z => ψ (ins i y z)) z
      dsimp only; rw [←A _ _ (Fin.succAbove_right_injective.ne e) s]; congr 1; rw [funext_iff,i.forall_iff_succAbove]
      --> ⊢ ins i y (z ∘ ⇑(Equiv.swap p q)) i = (ins i y z ∘ ⇑(Equiv.swap (i.succAbove p) (i.succAbove q))) i ∧ ∀ (i_1 : Fin 9), ins i y (z ∘ ⇑(Equiv.swap p q)) (i.succAbove i_1) = (ins i y z ∘ ⇑(Equiv.swap (i.succAbove p) (i.succAbove q))) (i.succAbove i_1)
      simp [Equiv.swap_apply_of_ne_of_ne (i.ne_succAbove p) (i.ne_succAbove q),Fin.succAbove_right_injective.swap_apply]
    obtain ⟨b,Ib,k⟩ := kprob P1 (fun k h => (g k h).2.2) U B E
    --> b : ℝ;  Ib : HI (fun x => (∑ i, bb (kx (x i))) * ψ (ins i y x) ^ 2) b
    --> k : 0 ≤ (lam 1 * ∫ (x : Cf (8 + 1)), ed E (fun z => ψ (ins i y z)) x) + b + (lam 1 * E + cst 1 - (↑8 + 1) * mu 1) * ∫ (x : Cf (8 + 1)), ψ (ins i y x) ^ 2
    have l := L.rem i _ U B
    --> l : 0 ≤ ∫ (x : Cf 9), ed E (fun z => ψ (ins i y z)) x
    obtain ⟨g0,g1,_⟩ := g _ (kx_lt y)
    --> g0 : 0 ≤ al (kx y);  g1 : lam 1 * al (kx y) ≤ flo 0 (kx y);  right✝ : gg 1 (kx y) ^ 2 ≤ lam 1
    rw [((((HI.of (U.ed E)).mul (FF a y)).add ((Ib.sub ((HI.of U.i2).mul WW)).mul (al (kx y)))).cg (g:=fun z => R i (ins i y z)) (fun z => by
      --> z : Cf 9
      --> ⊢ R i (ins i y z) = FF a y * ed E (fun z => ψ (ins i y z)) z + al (kx y) * ((∑ i, bb (kx (z i))) * ψ (ins i y z) ^ 2 - WW * ψ (ins i y z) ^ 2)
      simp only [R,ed,gs_sr T]; rw [VV_rem i]; simp only [Fin.sum_univ_succAbove _ i,ins_same,ins_ab]; ring) rfl).e]
    --> ⊢ 0 ≤ (FF a y * ∫ (x : Cf 9), ed E (fun z => ψ (ins i y z)) x) + al (kx y) * (b - WW * ∫ (x : Cf 9), ψ (ins i y x) ^ 2)
    have n0 : 0 ≤ ∫ z, ψ (ins i y z)^2 := by positivity
    have w2 : WW ≤ 9*mu 1-cst 1-lam 1*E := by linarith [mul_le_mul_of_nonneg_left eu P1.t.1.le]
    push_cast at k
    --> k : 0 ≤ (lam 1 * ∫ (x : Cf 9), ed E (fun z => ψ (ins i y z)) x) + b + (lam 1 * E + cst 1 - (8 + 1) * mu 1) * ∫ (x : Cf 9), ψ (ins i y x) ^ 2
    linarith [mul_nonneg g0 k,mul_le_mul_of_nonneg_left w2 (mul_nonneg g0 n0),mul_le_mul_of_nonneg_left (g1.trans (tb y).1) l]
  have c := P.cert (Y:=fun x => LL a x+(WW*al (kx x)+9*pp (kx x)-mu 0)) lp.s.continuous (aL.add (bd_k fun k => WW*al k+9*pp k-mu 0).adm) tb T A
    ((((I.sub (HI.sum univ fun i _ => IR i)).add ((HI.of (T.ed E)).mul (lam 0))).add ((HI.of T.i2).mul (lam 0*E+cst 0-10*mu 0))).sub ((HI.of ((Adm.sum univ (Adm.c cs).ev).i2 T)).mul π))
    (fun x y => (lam 0+FF a x+FF a y)*(1/‖x-y‖)-PP (kx x) (kx y)) ?_ fun x => ?_
  --> c : 0 ≤ (((d - ∑ i, ∫ (x : Cf 10), R i x) + lam 0 * ∫ (x : Cf 10), ed E ψ x) + (lam 0 * E + cst 0 - 10 * mu 0) * ∫ (x : Cf 10), ψ x ^ 2) - π * ∫ (x : Cf 10), (∑ i, spike a ‖x i‖) * ψ x ^ 2
  · rw [N] at c; unfold mean; /-> c : 0 ≤ … + (lam 0 * E + cst 0 - 10 * mu 0) * 1 - …  ⊢ π * ∫ (x : Fin 10 → Space), (fun x => ∑ i, spike a ‖x i‖) x * ψ x ^ 2 ≤ … -/ linarith [sum_nonneg (s:=univ) fun i _ => R0 i,mul_le_mul_of_nonneg_left eu P.t.1.le]
  --> ⊢ ∀ (x y : Space), x ≠ y → gg 0 (kx x) * gg 0 (kx y) * Kr (sm 0 (kx x) + sm 0 (kx y)) ‖x - y‖ ≤ (lam 0 + FF a x + FF a y) * (1 / ‖x - y‖) - PP (kx x) (kx y)
  · suffices H : ∀ x y, x≠y → kx y ≤ kx x → gg 0 (kx x)*gg 0 (kx y)*Kr (sm 0 (kx x)+sm 0 (kx y)) ‖x-y‖ ≤ (lam 0+FF a x+FF a y)*(1/‖x-y‖)-PP (kx x) (kx y) by
      --> H : ∀ (x y : Space), x ≠ y → kx y ≤ kx x → gg 0 (kx x) * gg 0 (kx y) * Kr (sm 0 (kx x) + sm 0 (kx y)) ‖x - y‖ ≤ (lam 0 + FF a x + FF a y) * (1 / ‖x - y‖) - PP (kx x) (kx y)
      intro x y e; rcases le_total (kx y) (kx x) with h|h; /-> x y : Space;  e : x ≠ y;  h : kx y ≤ kx x -/ exact H x y e h
      --> x y : Space;  e : x ≠ y;  h : kx x ≤ kx y
      have := H y x e.symm h; rw [norm_sub_rev,add_comm (sm _ _)] at this; unfold PP at this ⊢; /-> this : gg 0 (kx y) * gg 0 (kx x) * Kr (sm 0 (kx x) + sm 0 (kx y)) ‖x - y‖ ≤ (lam 0 + FF a y + FF a x) * (1 / ‖x - y‖) - (pp (kx y) + pp (kx x) + al (kx y) * bb (kx x) + al (kx x) * bb (kx y))  ⊢ … ≤ … - (pp (kx x) + pp (kx y) + al (kx x) * bb (kx y) + al (kx y) * bb (kx x)) -/ linarith
    intro x y e l
    --> x y : Space;  e : x ≠ y;  l : kx y ≤ kx x
    have r0 := norm_pos_iff.2 (sub_ne_zero.2 e)
    --> r0 : 0 < ‖x - y‖
    refine le_trans (b:=(lam 0+flo 0 (kx x)+flo 0 (kx y))*(1/‖x-y‖)-PP (kx x) (kx y)) ?_ (by have := (tb x).1; have := (tb y).1; /-> this✝ : flo 0 (kx x) ≤ FF a x;  this : flo 0 (kx y) ≤ FF a y  ⊢ (lam 0 + flo 0 (kx x) + flo 0 (kx y)) * (1 / ‖x - y‖) - PP (kx x) (kx y) ≤ … -/ gcongr)
    --> ⊢ … ≤ (lam 0 + flo 0 (kx x) + flo 0 (kx y)) * (1 / ‖x - y‖) - PP (kx x) (kx y)
    rcases (kx_le x).lt_or_eq with h|h
    --> h : kx x < nr
    · have y1 := (P.sh y).2.2.2 (by omega)
      --> y1 : ‖y‖ ≤ rk (kx y + 1)
      exact pair_ok (pf _ h _ (by omega)) (mul_nonneg (t x).2.1 (t y).2.1) (add_pos (t x).2.2 (t y).2.2) r0 (max_le r0.le (by linarith [norm_sub_norm_le x y,(P.sh x).2.2.1])) (by linarith [norm_sub_le x y,(P.sh x).2.2.2 h])
    --> h : kx x = nr
    · have := mul_nonneg (add_nonneg (add_nonneg P.t.1.le (t x).1) (t y).1) (one_div_pos.2 r0).le
      --> this : 0 ≤ (lam 0 + flo 0 (kx x) + flo 0 (kx y)) * (1 / ‖x - y‖)
      rw [h] at this ⊢; rw [P.o.2.1]; /-> this : 0 ≤ (lam 0 + flo 0 nr + flo 0 (kx y)) * (1 / ‖x - y‖)  ⊢ 0 * gg 0 (kx y) * Kr (sm 0 nr + sm 0 (kx y)) ‖x - y‖ ≤ (lam 0 + flo 0 nr + flo 0 (kx y)) * (1 / ‖x - y‖) - PP nr (kx y) -/ linarith [pi _ (kx_lt y)]
  --> x : Cf (9 + 1)  ⊢ (long)
  · have sy : ∑ i, ∑ j, FF a (x j)*(1/‖x i-x j‖)=∑ i, FF a (x i)*∑ j, 1/‖x i-x j‖ := by
      rw [sum_comm]; simp only [mul_sum]; /-> ⊢ ∑ y, ∑ x_1, FF a (x y) * (1 / ‖x x_1 - x y‖) = ∑ x_1, ∑ i, FF a (x x_1) * (1 / ‖x x_1 - x i‖) -/ exact sum_congr rfl fun _ _ => sum_congr rfl fun _ _ => by rw [norm_sub_rev]
    simp only [R,PP,sum_erase_eq_sub (mem_univ _),sub_self,norm_zero,div_zero,mul_zero,mul_add,add_mul,mul_sub,sub_mul,sum_add_distrib,sum_sub_distrib,←mul_sum,←sum_mul,←sum_div _ _ (2:ℝ),sy,sum_const,card_univ,Fintype.card_fin,nsmul_eq_mul]; simp only [ed,VV]; push_cast; ring
lemma final (F : Facts) : Claim 0 ∧ ¬Claim 3.31309 := by
  obtain ⟨bv0,gs0,eup,⟨r0,kp,hB⟩,t,g,⟨_,pi⟩,rm,q,gr,p0,cn,⟨n0,o⟩,ba,w,fin,ri,su,pf,_⟩ := F
  --> bv0 : ∀ p < nb, 0 < bv p
  --> gs0 : ∀ a < 10, 0 < ∑ p ∈ range nb, gsc a p * ∑ q ∈ range nb, gsc a q * ov p q
  --> eup : (∑ a ∈ range 10, mkin a a) / 2 + ∑ a ∈ range 10, matt a a + (∑ a ∈ range 10, ∑ b ∈ range 10, (mo a a b b - if a / 5 = b / 5 then mo a b b a else 0)) / 2 ≤ Eup
  --> r0 : rk 0 = 0;  kp : ∀ k < nr, 0 < rk (k + 1);  hB : ∀ j < nf, 0 < fB j
  --> t : ∀ c < 2, 0 < lam c ∧ ∀ k < nr + 1, 0 ≤ flo c k ∧ 0 ≤ gg c k ∧ 0 < sm c k
  --> g : ∀ k < nr + 1, 0 ≤ al k ∧ lam 1 * al k ≤ flo 0 k ∧ gg 1 k ^ 2 ≤ lam 1;  left✝ : gg 0 nr = 0
  --> pi : ∀ l < nr + 1, PP nr l ≤ 0;  rm : ∀ k < nr, rk k ≤ rk (k + 1)
  --> q : ∀ c < 2, 0 < nM c ∧ ∀ k < nq, 0 ≤ chg c k ∧ 0 < sw c k
  --> gr : ∀ c < 2, GX c 0 = 1 ∧ GY c 0 = -1 ∧ GY c n2 = 1 ∧ (∀ i < n1, GX c i < GX c (i + 1)) ∧ ∀ j < n2, GY c j < GY c (j + 1)
  --> p0 : ∀ c < 2, (∀ j < n2, px c 0 j = 0 ∧ px c n1 j = 0) ∧ ∀ i < n1, py c i 0 = 0 ∧ py c i n2 = 0
  --> cn : ∀ c < 2, ∀ i < n1, ∀ j < n2, 0 ≤ px c i j ∧ 0 ≤ px c (i + 1) j ∧ 0 ≤ py c i j ∧ 0 ≤ py c i (j + 1) ∧ 0 < cd c i j 3 ∧ 0 < cd c i j 4 ∧ osc c i j ^ 2 ≤ cd c i j 3 * (cd c i j 0 - osc c i j + cd c i j 4) ∧ 0 ≤ cd c i j 11
  --> n0 : 0 < nr
  --> o : ∀ c < 2, rk nr ≤ rout c ∧ gg c nr = 0 ∧ (lam c + fhi c nr) * (12 / rout c) ≤ ylo c nr
  --> ba : ∀ c < 2, ∀ i < n1, ∀ j < n2, 0 < cd c i j 16 ∧ 0 ≤ wx c i j ∧ 0 ≤ wy c i j ∧ 0 ≤ cd c i j 0 - cd c i j 3 + cd c i j 11 + (wx c i j * (1 - cd c (i - 1) j 16 / cd c i j 16) + wx c (i + 1) j * (1 - cd c (i + 1) j 16 / cd c i j 16)) + (wy c i j * (1 - cd c i (j - 1) 16 / cd c i j 16) + wy c i (j + 1) * (1 - cd c i (j + 1) 16 / cd c i j 16))
  --> w : WW ≤ 9 * mu 1 - cst 1 - lam 1 * Eup;  fin : (lam 0 * Eup + cst 0 - 10 * mu 0) / π < 3.31309
  --> ri : ∀ c < 2, (psd NS fun a b => (if b = a then if a < n2 then 0 else 1 else 0) + -Pm c n1 a b) ∧ ∀ i < n1, psd (NS + NS) fun a b => stage c i a b
  --> su : ∀ c < 2, ∀ i < n1, ∀ j < n2, ∀ a < nM c, ∀ b < nM c, subok c i j (↑a / ↑(nM c)) ((↑a + 1) / ↑(nM c)) (↑b / ↑(nM c)) ((↑b + 1) / ↑(nM c)) = 1
  --> pf : ∀ k < nr, ∀ l < k + 1, 0 ≤ pairfin (lam 0 + flo 0 k + flo 0 l) (gg 0 k * gg 0 l) (PP k l) (√(sm 0 k + sm 0 l)) (max 0 (rk k - rk (l + 1))) (rk (k + 1) + rk (l + 1))
  --> right✝ : True
  have P (c) (h : c < 2) : Prob c := ⟨r0,rm,n0,t c h,q c h,gr c h,⟨p0 c h,ba c h,ri c h⟩,cn c h,o c h,by have := kp (nr-1) (by omega); rwa [Nat.sub_add_cancel n0] at this,su c h⟩
  have P0 := P 0 two_pos; have P1 := P 1 one_lt_two
  --> P0 : Prob 0;  P1 : Prob 1
  have tr {E} (L : Low s10 E) : E ≤ Eup := (trial bv0 gs0 L).trans eup
  clear eup ba ri su cn o p0 gr q t
  have ne : ∃ ψ, Mol.IsState ψ := by by_contra c; /-> c : ¬∃ ψ, Mol.IsState ψ  ⊢ False -/ linarith [tr (low_of (E:=Eup+1) fun ψ h => (c ⟨ψ,h⟩).elim)]
  have bd : BddBelow (Mol.energy '' {ψ | Mol.IsState ψ}) := by
    obtain ⟨C,hC⟩ := (bd_k bb).b
    --> C : ℝ;  hC : ∀ (x : Space), |bb (kx x)| ≤ C
    refine ⟨(10*mu 1-cst 1-∑ i : Fin 10, C)/lam 1+(0+nuclearRepulsion nuclei),?_⟩
    --> ⊢ (10 * mu 1 - cst 1 - ∑ i, C) / lam 1 + (0 + nuclearRepulsion nuclei) ∈ lowerBounds (Mol.energy '' {ψ | Mol.IsState ψ})
    rintro _ ⟨ψ,S,rfl⟩; obtain ⟨T,A,N⟩ := st_iff.1 S
    --> ψ : (Fin 10 → Space) → ℝ;  S : ψ ∈ {ψ | Mol.IsState ψ};  T : Test ψ;  A : Anti s10 ψ
    --> N : ∫ (x : Fin 10 → Space), ψ x ^ 2 = 1
    --> ⊢ (10 * mu 1 - cst 1 - ∑ i, C) / lam 1 + (0 + nuclearRepulsion nuclei) ≤ Mol.energy ψ
    obtain ⟨b,I,k⟩ := kprob P1 (fun k h => (g k h).2.2) T A 0
    --> b : ℝ;  I : HI (fun x => (∑ i, bb (kx (x i))) * ψ x ^ 2) b
    --> k : 0 ≤ (lam 1 * ∫ (x : Cf (9 + 1)), ed 0 ψ x) + b + (lam 1 * 0 + cst 1 - (↑9 + 1) * mu 1) * ∫ (x : Cf (9 + 1)), ψ x ^ 2
    have := I.le ((HI.of T.i2).mul (∑ i : Fin 10, C)) fun x => mul_le_mul_of_nonneg_right (sum_le_sum fun i _ => le_of_abs_le (hC _)) (sq_nonneg _)
    --> this : b ≤ (∑ i, C) * ∫ (x : Fin 10 → Space), ψ x ^ 2
    rw [en_eq S 0,add_le_add_iff_right,div_le_iff₀ P1.t.1]; rw [N] at k this; push_cast at k; /-> k : 0 ≤ (lam 1 * ∫ (x : Cf 10), ed 0 ψ x) + b + (lam 1 * 0 + cst 1 - (9 + 1) * mu 1) * 1;  this : b ≤ (∑ i, C) * 1  ⊢ 10 * mu 1 - cst 1 - ∑ i, C ≤ (∫ (x : Cf 10), ed 0 ψ x) * lam 1 -/ linarith
  have L : Low s10 (Mol.groundEnergy-nuclearRepulsion nuclei) := low_of fun ψ S => by rw [sub_add_cancel]; /-> ψ : (Fin 10 → Space) → ℝ;  S : Mol.IsState ψ  ⊢ Mol.groundEnergy ≤ Mol.energy ψ -/ exact csInf_le bd ⟨ψ,S,rfl⟩
  obtain ⟨B,B0,B1⟩ := exists_between fin
  --> B : ℝ;  B0 : (lam 0 * Eup + cst 0 - 10 * mu 0) / π < B;  B1 : B < 3.31309
  rw [div_lt_iff₀ pi_pos,←sub_pos] at B0
  --> B0 : 0 < B * π - (lam 0 * Eup + cst 0 - 10 * mu 0)
  have ev : ∀ᶠ a in nhdsWithin (0:ℝ) (Set.Ioi 0), Mol.groundValue (mean fun x => ∑ i, spike a ‖x i‖)∈Set.Icc 0 B := by
    filter_upwards [Ioo_mem_nhdsGT (show (0:ℝ) < 0.0000001 by norm_num)] with a ⟨a0,a1⟩
    --> a : ℝ;  a0 : 0 < a;  a1 : a < 1e-7
    have z : (0:ℝ)∈{b | ∃ ε > 0, ∀ ψ, Mol.IsState ψ → Mol.energy ψ ≤ Mol.groundEnergy+ε → b ≤ mean (fun x => ∑ i, spike a ‖x i‖) ψ} := ⟨1,one_pos,fun ψ _ _ => by unfold mean spike; /-> ψ : (Fin 10 → Space) → ℝ;  x✝¹ : Mol.IsState ψ;  x✝ : Mol.energy ψ ≤ Mol.groundEnergy + 1  ⊢ 0 ≤ ∫ (x : Fin 10 → Space), (fun x => ∑ i, 3 * a ^ 2 / (4 * π * √(‖x i‖ ^ 2 + a ^ 2) ^ 5)) x * ψ x ^ 2 -/ positivity⟩
    suffices H : B∈upperBounds {b | ∃ ε > 0, ∀ ψ, Mol.IsState ψ → Mol.energy ψ ≤ Mol.groundEnergy+ε → b ≤ mean (fun x => ∑ i, spike a ‖x i‖) ψ} from ⟨le_csSup ⟨B,H⟩ z,csSup_le ⟨0,z⟩ H⟩
    rintro b ⟨ε,e0,h⟩
    --> b ε : ℝ;  e0 : ε > 0
    --> h : ∀ (ψ : (Fin 10 → Space) → ℝ), Mol.IsState ψ → Mol.energy ψ ≤ Mol.groundEnergy + ε → b ≤ mean (fun x => ∑ i, spike a ‖x i‖) ψ
    --> ⊢ b ≤ B
    obtain ⟨η,h0,s⟩ := stat L (FF_lap hB a0) (FF_bd hB a0) (half_pos B0)
    --> η : ℝ;  h0 : η > 0
    --> s : ∀ (ψ : Cf 10 → ℝ), Test ψ → Anti s10 ψ → ∫ (x : Cf 10), ψ x ^ 2 = 1 → ∫ (x : Cf 10), ed (Mol.groundEnergy - nuclearRepulsion nuclei) ψ x ≤ η → ∃ a_5 ≤ (B * π - (lam 0 * Eup + cst 0 - 10 * mu 0)) / 2, HI (fun x => ∑ i, (FF a (x i) * ed (Mol.groundEnergy - nuclearRepulsion nuclei) ψ x + (LL a (x i) + π * spike a ‖x i‖) * ψ x ^ 2)) a_5
    obtain ⟨_,⟨ψ,S,rfl⟩,l⟩ := Real.lt_sInf_add_pos (s:=Mol.energy '' {ψ | Mol.IsState ψ}) (Set.Nonempty.image _ ne) (lt_min e0 (lt_min h0 (div_pos (half_pos B0) P0.t.1)))
    --> ψ : (Fin 10 → Space) → ℝ;  S : ψ ∈ {ψ | Mol.IsState ψ}
    --> l : Mol.energy ψ < sInf (Mol.energy '' {ψ | Mol.IsState ψ}) + min ε (min η ((B * π - (lam 0 * Eup + cst 0 - 10 * mu 0)) / 2 / lam 0))
    rw [←Particles.groundEnergy,←sub_lt_iff_lt_add',lt_min_iff,lt_min_iff,lt_div_iff₀ P0.t.1] at l
    --> l : Mol.energy ψ - Mol.groundEnergy < ε ∧ Mol.energy ψ - Mol.groundEnergy < η ∧ (Mol.energy ψ - Mol.groundEnergy) * lam 0 < …
    obtain ⟨T,A,N⟩ := st_iff.1 S
    --> T : Test ψ;  A : Anti s10 ψ;  N : ∫ (x : Fin 10 → Space), ψ x ^ 2 = 1
    refine (h ψ S (by linarith [l.1])).trans (le_of_mul_le_mul_left ?_ pi_pos)
    --> ⊢ π * mean (fun x => ∑ i, spike a ‖x i‖) ψ ≤ π * B
    rw [en_eq S (Mol.groundEnergy-nuclearRepulsion nuclei)] at l
    obtain ⟨d,d1,I⟩ := s ψ T A N (by linarith [l.2.1])
    --> d : ℝ;  d1 : d ≤ (B * π - (lam 0 * Eup + cst 0 - 10 * mu 0)) / 2
    --> I : HI (fun x => ∑ i, (FF a (x i) * ed (Mol.groundEnergy - nuclearRepulsion nuclei) ψ x + (LL a (x i) + π * spike a ‖x i‖) * ψ x ^ 2)) d
    linarith [l.2.2,dens P0 P1 hB g w kp pi pf L (tr L) a0 a1 T A N I]
  have z : (!₂[0,0,0] : Space)=0 := by ext i; /-> i : Fin 3  ⊢ !₂[0, 0, 0].ofLp i = WithLp.ofLp 0 i -/ fin_cases i <;> rfl
  simp only [Claim,quantity,Particles.singularMean,z,sub_zero,not_le]
  --> ⊢ 0 ≤ Filter.liminf (fun a => (molecule 10 5 nuclei).groundValue (mean fun x => ∑ x_1, spike a ‖x x_1‖)) (nhdsWithin 0 (Set.Ioi 0)) ∧ Filter.liminf (fun a => (molecule 10 5 nuclei).groundValue (mean fun x => ∑ x_1, spike a ‖x x_1‖)) (nhdsWithin 0 (Set.Ioi 0)) < 3.31309
  exact ⟨Filter.le_liminf_of_le (Filter.isCoboundedUnder_ge_of_eventually_le _ (ev.mono fun _ h => h.2)) (ev.mono fun _ h => h.1),(Filter.liminf_le_of_frequently_le (ev.mono fun _ h => h.2).frequently (Filter.isBoundedUnder_of_eventually_ge (ev.mono fun _ h => h.1))).trans_lt B1⟩
end

theorem main : Facts → Claim (0) ∧ ¬Claim (3.31309) := final
```
